# Three dipolar bosons in a flat trap: bounds proved in Lean

## Problem

I want a rigorous lower bound on the ground-state energy of three polar molecules in a two-dimensional harmonic trap, with their dipoles aligned across the plane. In the trap's units, the Hamiltonian is the sum of (p² + r²)/2 over the molecules, plus the repulsion 2/(r² + 0.2²)^(3/2) for each pair, where 0.2 stands for the layer's thickness. The energy includes that of the centre of mass. The molecules are bosons, and the ground state is symmetric of its own accord, so no symmetry is imposed. The known value, from my own variational calculation with explicitly correlated Gaussians, is 6.25598466. With no repulsion it would be 3, so the molecules are strongly correlated, on their way from a condensate to a small crystal.

Please use the intermediate Hamiltonians of Aronszajn, Bazley and Fox, or Löwdin's equivalent inner projection. I want the tightest bound that this approach can give.

## Result

The exact value is 6.255984661611991257607521093316081124992082449020336438080496804983155588748367… The proved lower and upper bounds agree to 137 decimal places. The bounds differ by 8.7e-140 of the upper one. The known value quoted above is only approximate. The proof may go beyond the method asked for, which alone could give a much weaker bound.

## The claim in Lean 4

```lean
import Mathlib

open MeasureTheory

abbrev Plane := EuclideanSpace ℝ (Fin 2)

/-- The number of molecules. -/
abbrev molecules : ℕ := 3

/-- The strength of the dipoles' repulsion. -/
noncomputable def strength : ℝ := 2

/-- The length below which the repulsion levels off. -/
noncomputable def thickness : ℝ := 0.2

noncomputable def kinetic {N : ℕ} (mass : Fin N → ℝ) (ψ : (Fin N → Plane) → ℝ)
    (x : Fin N → Plane) : ℝ :=
  ∑ i, ∑ k, fderiv ℝ ψ x (Pi.single i (EuclideanSpace.single k 1)) ^ 2 / (2 * mass i)

/-- Every state of `N` moving particles with potential energy `V` has energy at least `E`. -/
def EnergyAtLeast (N : ℕ) (mass : Fin N → ℝ) (V : (Fin N → Plane) → ℝ) (E : ℝ) : Prop :=
  ∀ ψ : (Fin N → Plane) → ℝ, ContDiff ℝ (⊤ : ℕ∞) ψ → HasCompactSupport ψ →
    E * ∫ x, ψ x ^ 2 ≤ ∫ x, (kinetic mass ψ x + V x * ψ x ^ 2)

/-- The sum of a function of distance over all pairs of particles. -/
noncomputable def pairSum {N : ℕ} (v : ℝ → ℝ) (x : Fin N → Plane) : ℝ :=
  ∑ i, ∑ j ∈ Finset.Iio i, v ‖x i - x j‖

noncomputable def potential (x : Fin molecules → Plane) : ℝ :=
  (∑ i, ‖x i‖ ^ 2 / 2) + pairSum (fun r => strength / Real.sqrt (r ^ 2 + thickness ^ 2) ^ 3) x

def Claim (bound : ℝ) : Prop :=
  EnergyAtLeast molecules (fun _ => 1) potential bound
```

## Numerical facts

These assertions were checked in ball arithmetic. The proof assumes them, as the proposition `Facts` about exact real numbers, with their definitions in the namespace `Numerics`. A body of `...` stands for an array in the certificate.

```python
# Written by solver/run.sh.  solver/README.md has the argument.
# H is a cluster's Hamiltonian less the oscillator's ground-state energy, so all energies here are shifts from that.
# The repulsion in each of its pairs is g / (s + a2)^(3/2), where s is the squared distance.
bits = 704
pairs = 3
g = 2.0 * 3 / 3
a2 = 0.2 ** 2
rho = 4.191369
lifted = 1
lower = 3.2559846616119912576075210933160811249920824490203364380804968049831555887483675935956941817045994258417727468641628372705097120730024704104653
upper = 3.2559846616119912576075210933160811249920824490203364380804968049831555887483675935956941817045994258417727468641628372705097120730024704110087

# ---------------------------------------------------------------------------------------------------------------
# 1. The intermediate Hamiltonian of Bazley and Fox.
# The oscillator is truncated at K quanta, and each pair's repulsion is replaced by an inner projection.
# ---------------------------------------------------------------------------------------------------------------
def baseSize(i: Nat) -> Nat: ...
def quanta(a: Nat, i: Nat) -> Nat: ...
def place(i: Nat, j: Nat, k: Nat, l: Nat) -> Nat: ...
def twin(a: Nat) -> Nat: ...
def proj(k: Nat, i: Nat, a: Nat) -> Real: ...
def lift(i: Nat) -> Real: ...
def touch() -> Real: ...

K = baseSize(0)
states = baseSize(1)
lows = baseSize(2)

def total(a: Nat) -> Nat:
    return quanta(a, 0) + quanta(a, 1) + quanta(a, 2) + quanta(a, 3)

def excess(a: Nat) -> Real:
    return real(total(a)) - rho

# The matrix of x^l between Hermite functions.
def moment(l: Nat, i: Nat, j: Nat) -> Real:
    return (real(1) if i == j else real(0)) if l == 0 else sqrt(real(i) + 1) * moment(l - 1, i + 1, j) + sqrt(i) * moment(l - 1, i - 1, j)

def dirU(k: Nat) -> Real:
    return 1 if k == 0 else 1 / 2

def dirV(k: Nat) -> Real:
    return 0 if k == 0 else sqrt(3) / 2 if k == 1 else -(sqrt(3) / 2)

@table(5, K, K)
def moments(l: Nat, i: Nat, j: Nat) -> Real:
    return moment(l, i, j)

@table(pairs, K, K, K, K, 3)
def axis(k: Nat, i: Nat, j: Nat, u: Nat, v: Nat, e: Nat) -> Real:
    return sum(dirU(k) ** l * dirV(k) ** (2 * e - l) * choose(2 * e, l) * moments(l, i, u) * moments(2 * e - l, j, v) for l in range(2 * e + 1))

# (s + a2)^(3/2) is at most (s + a2)(s + a2 + touch^2) / (2 touch).  These are the coefficients of dx^(2e) dy^(2f).
@table(3, 3)
def major(e: Nat, f: Nat) -> Real:
    return (a2 * (a2 + touch() ** 2) if e + f == 0 else 2 * a2 + touch() ** 2 if e + f == 1 else real(2) if e == 1 else real(1)) / (2 * touch())

@table(pairs, states, states)
def inverseV(k: Nat, a: Nat, b: Nat) -> Real:
    return sum(major(e, f) * (axis(k, quanta(a, 0), quanta(a, 1), quanta(b, 0), quanta(b, 1), e) * axis(k, quanta(a, 2), quanta(a, 3), quanta(b, 2), quanta(b, 3), f)) for e in range(3) for f in range(3 - e))

@table(pairs, states, lows)
def inverseProj(k: Nat, a: Nat, j: Nat) -> Real:
    return sum(inverseV(k, a, b) * proj(k, j, b) for b in range(states))

@table(lows, states)
def push(i: Nat, a: Nat) -> Real:
    return g * sum(proj(k, i, a) for k in range(pairs))

# What one oscillator state adds to the Weinstein-Aronszajn matrix.
def share(a: Nat, i: Nat, j: Nat) -> Real:
    return -(push(i, a) * push(j, a) / excess(a)) if lows <= twin(a) else (excess(a) if j == twin(a) else 0) + 2 * push(j, a) if i == twin(a) else 0

assert (0 < touch()
    and rho <= K
    and all(place(quanta(a, 0), quanta(a, 1), quanta(a, 2), quanta(a, 3)) == a for a in range(states))
    and all(K <= i + j + k + l or (i + j) % 2 == 1 or (k + l) % 2 == 1
            or (place(i, j, k, l) < states and quanta(place(i, j, k, l), 0) == i and quanta(place(i, j, k, l), 1) == j
                and quanta(place(i, j, k, l), 2) == k and quanta(place(i, j, k, l), 3) == l)
            for i in range(K) for j in range(K) for k in range(K) for l in range(K))
    and all((lows <= twin(a) and 0 < excess(a)) or (twin(a) < lows and (twin(a) == a
            or (quanta(twin(a), 0) == quanta(a, 2) and quanta(twin(a), 1) == quanta(a, 3)
                and quanta(twin(a), 2) == quanta(a, 0) and quanta(twin(a), 3) == quanta(a, 1)))) for a in range(states))
    and psd(lows, lambda i, j: lifted * lift(i) * lift(j) + sum(share(a, i, j) for a in range(states))
            - g * sum(proj(k, i, a) * inverseProj(k, a, j) for k in range(pairs) for a in range(states))))

# ---------------------------------------------------------------------------------------------------------------
# 2. Unpacking the data.  The proof doesn't depend on how this is done.
# ---------------------------------------------------------------------------------------------------------------
def size(i: Nat) -> Nat: ...
def words(row: Nat, i: Nat, w: Nat) -> Real: ...
def rank(row: Nat, i: Nat) -> Nat: ...
def packing(row: Nat) -> Real: ...
def grain(t: Nat) -> Real: ...
def extent(i: Nat) -> Nat: ...
def lead(i: Nat) -> Nat: ...
def byte(i: Nat) -> Nat: ...

n = size(0)   # exponents of the trial function
m = size(1)   # nodes of the cubature in each squared distance
Q = size(2)   # rank of the cubature's weights
L = size(3)   # Gaussians that stand for the repulsion and the squared distance

@table(11, size(4))
def number(row: Nat, i: Nat) -> Real:
    return sum(words(row, i, w) for w in range(size(5)))

@table(size(6))
def offset(i: Nat) -> Nat:
    return 0 if i == 0 else offset(i - 1) + extent(i - 1)

@table(200)
def radix(w: Nat) -> Real:
    return real(256) ** w

def packed(i: Nat) -> Real:
    return (real(lead(i)) - 128) * radix(extent(i)) + sum(byte(offset(i) + w) * radix(w) for w in range(extent(i)))

# Large arrays are stored in bases of orthonormal sums of exponentials.
@table(3, size(7), size(7))
def muntz(row: Nat, l: Nat, i: Nat) -> Real:
    x = number(row, l)
    return (sqrt(2 * number(row, i) + packing(row)) * prod(x + number(row, k) + packing(row) for k in range(i))
            / prod(1 if k == l else x - number(row, k) for k in range(i + 1))) if 0 < row and l <= i and i < size(row) else 0

@table(Q, m)
def hankel0(t: Nat, p: Nat) -> Real:
    return packed(t * m + p) * packing(3) * grain(t)

@table(m, Q)
def hankel1(p: Nat, t: Nat) -> Real:
    return sum(muntz(1, p, p + i) * hankel0(t, p + i) for i in range(m - p))

@table(m, Q)
def hankel(p: Nat, t: Nat) -> Real:
    return sum(muntz(2, rank(2, t), rank(2, t) + i) * hankel1(rank(1, p), rank(2, t) + i) for i in range(Q - rank(2, t))) * exp(number(1, rank(1, p)) / 4) / number(3, t)

@table(n)
def beta(i: Nat) -> Real:
    return number(0, i)

@table(m)
def sNode(p: Nat) -> Real:
    return number(1, rank(1, p))

@table(Q)
def tNode(t: Nat) -> Real:
    return number(2, rank(2, t))

@table(Q)
def tWeight(t: Nat) -> Real:
    return number(3, t)

@table(L)
def gamma(l: Nat) -> Real:
    return number(4, l)

@table(2, L)
def fitCoef(e: Nat, l: Nat) -> Real:
    return number(5 + e, l)

lam = number(7, 0)

def stated(e: Nat, p: Nat) -> Real:
    return number(8 + e, p)

# ---------------------------------------------------------------------------------------------------------------
# 3. Grids.  A function that is analytic and at most M for Re z >= 1/1000, and at most eta exp(rate z) at a grid's
# nodes, is at most everywhere(M, eta) exp(rate z) for all real z from the grid's start onwards.
# ---------------------------------------------------------------------------------------------------------------
def kappa() -> Real: ...
def nodes(k: Nat) -> Nat: ...
def node(k: Nat, l: Nat) -> Real: ...
def cuts(k: Nat) -> Nat: ...
def cut(k: Nat, c: Nat) -> Real: ...
def zeta(k: Nat) -> Real: ...
def lebesgue(k: Nat) -> Real: ...

def rate(k: Nat) -> Real:
    return kappa() if k == 0 else 4 * kappa() if k == 1 else 9 * kappa() if k == 2 else 1 / 8

def factor(x: Real, y: Real) -> Real:
    return abs(y - x) / (y + x - 2 / 1000)

@table(4, size(8))
def growth(k: Nat, l: Nat) -> Real:
    return exp(rate(k) * node(k, l))

@table(4, size(8))
def cardinal(k: Nat, l: Nat) -> Real:
    return growth(k, l) / prod(1 if j == l else factor(node(k, j), node(k, l)) for j in range(nodes(k)))

def strain(k: Nat, c: Nat) -> Real:
    @table(nodes(k))
    def most(l: Nat) -> Real:
        return max(factor(node(k, l), cut(k, c)), factor(node(k, l), cut(k, c + 1)))
    whole = prod(most(l) for l in range(nodes(k))) / exp(rate(k) * cut(k, c))
    return max(whole / zeta(k), 2 * whole * sum(cardinal(k, l) / most(l) for l in range(nodes(k))) / lebesgue(k))

assert all(0 < zeta(k) and 0 < lebesgue(k) and 1 / 1000 < cut(k, 0)
           and all(1 / 1000 < node(k, l) and all(node(k, j) < node(k, l) for j in range(l)) for l in range(nodes(k)))
           and all(cut(k, c) < cut(k, c + 1) and strain(k, c) <= 1 for c in range(cuts(k)))
           and 1 <= zeta(k) * exp(rate(k) * cut(k, cuts(k)))
           and 2 * sum(cardinal(k, l) for l in range(nodes(k))) <= lebesgue(k) * exp(rate(k) * cut(k, cuts(k)))
           for k in range(4))

def everywhere(k: Nat, M: Real, eta: Real) -> Real:
    return M * zeta(k) + eta * lebesgue(k)

# ---------------------------------------------------------------------------------------------------------------
# 4. The cubature is nearly exact for every Gaussian, and two sums of Gaussians are nearly s and the repulsion.
# ---------------------------------------------------------------------------------------------------------------
def tol(i: Nat) -> Real: ...
def hankelMost() -> Real: ...

assert (0 <= kappa() and 0 <= hankelMost() and cut(0, 0) <= 97 / 300 and cut(1, 0) <= 97 / 600 and cut(2, 0) <= 97 / 900 and cut(3, 0) <= a2
        and all(0 <= tol(i) for i in range(5))
        and all(0 <= beta(i) for i in range(n)) and all(0 <= sNode(p) for p in range(m)) and all(0 <= gamma(l) for l in range(L))
        and all(0 <= tNode(t) and 0 <= tWeight(t) and sum(abs(hankel(p, t)) for p in range(m)) <= hankelMost() for t in range(Q)))

@table(nodes(0), m)
def decayS(l: Nat, p: Nat) -> Real:
    return exp(-(sNode(p) * node(0, l)))

@table(nodes(0), Q)
def transformed(l: Nat, t: Nat) -> Real:
    return sum(hankel(p, t) * decayS(l, p) for p in range(m))

@table(nodes(1), Q)
def decayT(j: Nat, t: Nat) -> Real:
    return tWeight(t) * exp(-(tNode(t) / node(1, j)))

assert all(abs(transformed(l, t) - exp(-(tNode(t) / node(0, l))) / node(0, l)) <= tol(0) * growth(0, l) for t in range(Q) for l in range(nodes(0)))
assert all(abs(sum(decayT(j, t) * transformed(l, t) for t in range(Q)) - node(1, j) / (node(1, j) + node(0, l))) <= tol(1) * growth(1, j) * growth(0, l)
           for j in range(nodes(1)) for l in range(nodes(0)))
assert all(abs(sum(tWeight(t) * exp(-(tNode(t) / node(2, l))) for t in range(Q)) / node(2, l) - 1) <= tol(2) * growth(2, l) for l in range(nodes(2)))

weights = sum(tWeight(t) for t in range(Q))
error1 = everywhere(0, hankelMost() + 1000, tol(0))
error2 = everywhere(1, weights * hankelMost() + 1, everywhere(0, weights * hankelMost() + 1, tol(1)))
error3 = everywhere(2, weights * 1000 + 1, tol(2))
ruleError = (10 * error2 + 3 * error3 + sum(tWeight(t) * (error1 ** 2 / (tNode(t) + 97 / 300) + error1 ** 3 / 3) for t in range(Q))) * exp(kappa())

def fit(e: Nat, x: Real) -> Real:
    return sum(fitCoef(e, l) * exp(-(gamma(l) * x)) for l in range(L))

assert all(abs(fit(0, node(3, l)) - 1 / sqrt(node(3, l)) ** 3) <= tol(3) * growth(3, l)
           and abs((fit(1, node(3, l)) - (node(3, l) - a2) * exp(-(1 / 200 * node(3, l)))) / (node(3, l) + 100)) <= tol(4) * growth(3, l) for l in range(nodes(3)))

errorV = g * everywhere(3, sum(abs(fitCoef(0, l)) for l in range(L)) + 1000000, tol(3)) * exp(a2 / 7)
errorS = 100 * everywhere(3, sum(abs(fitCoef(1, l)) for l in range(L)) + a2 + 101, tol(4)) * exp(a2 / 7)

def fitNorm(e: Nat, d: Real) -> Real:
    return sum(abs(fitCoef(e, l) * exp(-((gamma(l) - d) * a2))) * exp(kappa() * (gamma(l) - d)) for l in range(L))

def nearV(s: Real) -> Real:
    return g * fit(0, s + a2)

def nearS(s: Real) -> Real:
    return fit(1, s + a2) * exp(1 / 200 * (s + a2))

@table(m)
def fitV(p: Nat) -> Real:
    return nearV(sNode(p))

@table(m)
def fitS(p: Nat) -> Real:
    return nearS(sNode(p))

@table(m, Q)
def spread(p: Nat, t: Nat) -> Real:
    return hankel(p, t) * exp(-(sNode(p) / 3))

# Adding and subtracting changes nothing, but drops digits that aren't needed.
def trim(x: Real, big: Real) -> Real:
    return x + big - big

@table(m, n)
def gauss(p: Nat, i: Nat) -> Real:
    return trim(exp(-(beta(i) * sNode(p))), exp(kappa() * beta(i) + sNode(p) / 5) * packing(5))

# Is each of three cubatures within half its tolerance of the stated value?
def misfit(p: Nat, uu: Real, ur: Real, rr: Real) -> Real:
    return max(abs(uu - stated(0, p)) - tol(6) / 2, max(abs(ur - stated(1, p)) - tol(5) / 2, abs(rr - stated(2, p)) - tol(5) / 2))

# The oscillator's Hamiltonian multiplies a Gaussian by the sum over pairs of 4 x + drift(x, y, z) s.
def drift(x: Real, y: Real, z: Real) -> Real:
    return 2 * (y * z - x * (1 + 2 * x + y + z))

@table(n)
def heavy(i: Nat) -> Real:
    return exp(kappa() * beta(i))

# ---------------------------------------------------------------------------------------------------------------
# 5. The function u of Lowdin's inner projection, its residual r = (H - lam) u, and the cubatures of uu, ur and rr.
# ---------------------------------------------------------------------------------------------------------------
def depth(i: Nat, j: Nat) -> Nat: ...
def reach(p: Nat) -> Nat: ...
def largest(i: Nat) -> Real: ...

def middle(i: Nat, j: Nat, k: Nat) -> Nat:
    return i + j + k - max(i, max(j, k)) - min(i, min(j, k))

def triple(i: Nat, j: Nat, k: Nat) -> Nat:
    return i * (i + 1) * (i + 2) // 6 + j * (j + 1) // 2 + k

@table(n, n)
def basis(l: Nat, i: Nat) -> Real:
    return packed(Q * m + i * n + l) * number(7, 1 + i) * number(7, 1 + n + l)

@table(triple(n, 0, 0))
def coef0(i: Nat) -> Real:
    return packed(Q * m + n * n + i) * packing(4)

@table(n, n, n)
def coef1(i: Nat, j: Nat, k: Nat) -> Real:
    return sum(basis(k, l) * coef0(triple(max(i, l), middle(i, j, l), min(j, l))) for l in range(depth(i, j))) if j <= i else 0

@table(n, n, n)
def coef2(k: Nat, i: Nat, j: Nat) -> Real:
    return sum(basis(j, l) * coef1(max(i, l), min(i, l), k) for l in range(n)) if k <= j else 0

@table(n, n, n)
def coef3(k: Nat, j: Nat, i: Nat) -> Real:
    return trim(sum(basis(i, l) * coef2(k, l, j) for l in range(n)), packing(5)) if k <= j and j <= i else 0

@table(n, n, n)
def coef(i: Nat, j: Nat, k: Nat) -> Real:
    return coef3(min(i, min(j, k)), middle(i, j, k), max(i, max(j, k)))

normU = sum(abs(coef(i, j, k)) * (heavy(i) * heavy(j) * heavy(k)) for i in range(n) for j in range(n) for k in range(n))
normB = sum(abs(coef(i, j, k) * (4 * beta(i))) * (heavy(i) * heavy(j) * heavy(k)) for i in range(n) for j in range(n) for k in range(n))
normD = sum(abs(coef(i, j, k) * drift(beta(i), beta(j), beta(k))) * (heavy(i) * heavy(j) * heavy(k)) for i in range(n) for j in range(n) for k in range(n))

# At node p, the Gaussians from reach(p) onwards are tiny.  This bounds the effect of leaving them out.
factorMost = 1 + 12 * largest(0) + 3 * largest(1) * (1 + 2 * largest(0) + 10 * largest(0) ** 2) + abs(lam)
dropped = 2 * largest(2) * (factorMost * normU) ** 2 * sum(tWeight(t) / 3 * sum(abs(spread(p, t)) for p in range(m)) ** 3 for t in range(Q))

@table(m)
def faint(p: Nat) -> Real:
    return exp(-(sNode(p) / 4))

@table(m, Q)
def rough(p: Nat, t: Nat) -> Real:
    return trim(spread(p, t), packing(6) * faint(p) / (1 + tWeight(t)))

# The number of triples of nodes that (p, q, r) stands for.
def copies(p: Nat, q: Nat, r: Nat) -> Nat:
    return 0 if p < q or q < r else 1 if p == r else 3 if p == q or q == r else 6

def slab(p: Nat) -> Real:
    @table(3, reach(p))
    def X(e: Nat, k: Nat) -> Real:
        return gauss(p, k) if e == 0 else trim(beta(k) ** e * gauss(p, k), heavy(k) * packing(5))
    @table(reach(p), reach(p), 3)
    def T(i: Nat, j: Nat, e: Nat) -> Real:
        return sum(coef(i, j, k) * X(e, k) for k in range(reach(p))) if j <= i else 0
    @table(reach(p), reach(p))
    def T0(i: Nat, j: Nat) -> Real:
        return trim(T(max(i, j), min(i, j), 0), packing(5))
    @table(reach(p), reach(p))
    def T1(i: Nat, j: Nat) -> Real:
        return trim(2 * ((beta(j) - beta(i)) * T(max(i, j), min(i, j), 1) - beta(i) * (1 + 2 * beta(i) + beta(j)) * T(max(i, j), min(i, j), 0)), packing(5))
    @table(reach(p), reach(p))
    def T2(i: Nat, j: Nat) -> Real:
        return T1(j, i)
    @table(reach(p), reach(p))
    def T3(i: Nat, j: Nat) -> Real:
        t0 = T(max(i, j), min(i, j), 0)
        t1 = T(max(i, j), min(i, j), 1)
        return trim(4 * ((beta(i) + beta(j)) * t0 + t1)
                    + 2 * fitS(p) * (beta(i) * beta(j) * t0 - (1 + beta(i) + beta(j)) * t1 - 2 * T(max(i, j), min(i, j), 2)), packing(5))
    @table(reach(p), p + 1, 3)
    def U(i: Nat, q: Nat, e: Nat) -> Real:
        return 0 if reach(q) <= i else trim(
            sum(T0(i, j) * gauss(q, j) for j in range(reach(q))) if e == 0 else sum(T1(i, j) * gauss(q, j) for j in range(reach(q))) if e == 1
            else sum(T3(i, j) * gauss(q, j) for j in range(reach(q))) + fitS(q) * sum(T2(i, j) * gauss(q, j) for j in range(reach(q))), packing(5))
    @table(3, p + 1, reach(p))
    def V(e: Nat, q: Nat, i: Nat) -> Real:
        return U(i, q, e)
    @table(p + 1, Q)
    def both(q: Nat, t: Nat) -> Real:
        return trim(tWeight(t) / 3 * spread(p, t) * spread(q, t), packing(6) * faint(p) * faint(q))
    @table(p + 1, p + 1)
    def W(q: Nat, r: Nat) -> Real:
        return 0 if q < r else copies(p, q, r) * sum(both(q, t) * rough(r, t) for t in range(Q))
    @table(p + 1, p + 1, 3)
    def Y(q: Nat, r: Nat, e: Nat) -> Real:
        return 0 if q < r else sum(V(e, q, i) * gauss(r, i) for i in range(reach(r)))
    @table(p + 1, p + 1)
    def res(q: Nat, r: Nat) -> Real:
        return 0 if q < r else Y(q, r, 2) + fitS(r) * Y(q, r, 1) + (fitV(p) + fitV(q) + fitV(r) - lam) * Y(q, r, 0)
    return misfit(p, sum(W(q, r) * (Y(q, r, 0) * Y(q, r, 0)) for q in range(p + 1) for r in range(q + 1)),
                  sum(W(q, r) * (Y(q, r, 0) * res(q, r)) for q in range(p + 1) for r in range(q + 1)),
                  sum(W(q, r) * (res(q, r) * res(q, r)) for q in range(p + 1) for r in range(q + 1)))

assert (all(0 <= largest(i) for i in range(3)) and all(beta(i) <= largest(0) for i in range(n))
        and all(abs(fitS(p)) <= largest(1) and abs(fitV(p)) <= largest(1) and reach(p) <= n
                and all(i < reach(p) or exp(-(beta(i) * sNode(p))) <= largest(2) for i in range(n)) for p in range(m))
        and all(reach(r) <= reach(q) for q in range(m) for r in range(q + 1))
        and dropped <= m * tol(5) / 2 and dropped <= m * tol(6) / 2
        and all(slab(m - 1 - p) <= 0 for p in range(m)))

# ---------------------------------------------------------------------------------------------------------------
# 6. Lowdin's inner projection of H - rho on u bounds the energy from below, and Rayleigh's quotient from above.
# ---------------------------------------------------------------------------------------------------------------
normR = pairs * (normB + fitNorm(1, 1 / 200) * normD + abs(g) * fitNorm(0, 0) * normU) + abs(lam) * normU
slip = pairs * (errorS * normD + errorV * normU)

def mean(e: Nat) -> Real:
    return sum(stated(e, p) for p in range(m))

errorUU = m * tol(6) + ruleError * (normU * normU)
errorUR = m * tol(5) + ruleError * (normU * normR) + 49 * (normU * slip)
errorRR = m * tol(5) + ruleError * (normR * normR) + 49 * (slip * (2 * normR * exp(3 * (1 / 200) * kappa()) + slip))

assert (lower <= upper and upper <= rho
        and show(mean(1) + errorUR + (lam - upper) * mean(0) + abs(lam - upper) * errorUU) < 0
        and show(mean(2) + errorRR + (2 * lam - lower - rho) * mean(1) + abs(2 * lam - lower - rho) * errorUR
                 + (lam - lower) * (lam - rho) * mean(0) + abs((lam - lower) * (lam - rho)) * errorUU) < 0)
```

The certificate's arrays, by value or by size: baseSize = [16, 876, 15]; quanta: 876 × 4; place: 16 × 16 × 16 × 16; twin: 876; proj: 3 × 15 × 876; lift: 15; touch = 1.294328903994584; size = [206, 423, 436, 959, 959, 15, 1705120, 436, 984]; words: 11 × 959 × 15; grain: 436; rank: 3 × 436; packing: 7; extent: 1705120; lead: 1705120; byte: 16878009; depth: 206 × 206; reach: 423; largest = [2517.448715887912, 511.1124014837322, 2.8429826879692184e-187]; kappa = 0.03600000000000001; nodes = [977, 913, 824, 984]; node: 4 × 984; cuts = [7870, 7358, 6646, 7926]; cut: 4 × 7927; zeta = [1.0826569224621824e-198, 1.0414842858556047e-198, 4.4137790103433436e-188, 5.985386288347837e-186]; lebesgue = [40.46398817657426, 39.16239333585113, 37.14569821558829, 40.455220924653055]; tol: 7; hankelMost = 63806386200712.23.

The calls to `show` printed:

```text
[-2.700416322623870076058638e-144 +/- 4.01e-169]
[-1.224222649329450747918816e-142 +/- 3.34e-167]
```

## Proof

Comments that start with `-->` or `/->` are Lean's own output: what is new in the first goal and its hypotheses before the next tactic, apart from very long entries. In them, … is a subterm that hasn't changed since that goal or hypothesis was last shown.

```lean
/-!
# Polar molecules in a trap, by intermediate Hamiltonians

1. `truncation`, `inner_projection` and `bazley_fox` build the intermediate Hamiltonian of Bazley and Fox on the oscillator.
   It shows that `H - ρ` has at most one negative direction among symmetric functions, which suffice by `symmetrize`.
2. `lowdin` makes Löwdin's inner projection of `H - ρ` on one function `u`, a sum of correlated Gaussians.
3. `Grid.bound`, `RuleFacts.err` and `Trial.bounds` enclose the three integrals that this needs.
4. `lower_many`, `lower_two`, `upper_three` and `upper_two` go back from relative coordinates to the molecules.
-/

/-! ## Calculus in the oscillator's ground-state measure -/
noncomputable section
namespace Dip
open MeasureTheory Finset

abbrev Sp (d : ℕ) := Fin d → ℝ
variable {d : ℕ} {f g : Sp d → ℝ}

def pd (i : Fin d) (f : Sp d → ℝ) (x : Sp d) : ℝ := fderiv ℝ f x (Pi.single i 1)
def sq2 (x : Sp d) : ℝ := ∑ i, x i ^ 2
/-- The oscillator's ground state. -/
def gs (x : Sp d) : ℝ := (√(√(2 * Real.pi) ^ d))⁻¹ * Real.exp (-(sq2 x / 4))
/-- The mean in the oscillator's ground state. -/
def Ex (f : Sp d → ℝ) : ℝ := ∫ x, f x * gs x ^ 2

/-- The functions by which the ground state may be multiplied. -/
@[fun_prop] inductive Nice {d : ℕ} : (Sp d → ℝ) → Prop
  | const (c : ℝ) : Nice fun _ => c
  | coord (i : Fin d) : Nice fun x => x i
  | bump {f : Sp d → ℝ} : ContDiff ℝ (⊤ : ℕ∞) f → HasCompactSupport f → Nice f
  | add {f g : Sp d → ℝ} : Nice f → Nice g → Nice fun x => f x + g x
  | mul {f g : Sp d → ℝ} : Nice f → Nice g → Nice fun x => f x * g x
  | exp {f : Sp d → ℝ} : Nice f → (∀ x, 0 ≤ f x) → Nice fun x => Real.exp (-f x)
  | rpow {f : Sp d → ℝ} {c : ℝ} (p : ℝ) : Nice f → 0 < c → (∀ x, c ≤ f x) → p ≤ 0 → Nice fun x => f x ^ p

attribute [fun_prop] Nice.const Nice.coord Nice.add Nice.mul

@[fun_prop] lemma Nice.neg (hf : Nice f) : Nice fun x => -f x := by
  simpa using (Nice.const (-1)).mul hf
@[fun_prop] lemma Nice.sub (hf : Nice f) (hg : Nice g) : Nice fun x => f x - g x := by
  simpa [sub_eq_add_neg] using hf.add hg.neg
@[fun_prop] lemma Nice.div (hf : Nice f) (c : ℝ) : Nice fun x => f x / c := by
  simpa [div_eq_mul_inv] using hf.mul (.const c⁻¹)
@[fun_prop] lemma Nice.pow (hf : Nice f) (n : ℕ) : Nice fun x => f x ^ n := …  -- left out, as it's much like another proof
lemma Nice.sum' {ι} (s : Finset ι) {f : ι → Sp d → ℝ} (h : ∀ i ∈ s, Nice fun x => f i x) :
    Nice fun x => ∑ i ∈ s, f i x := by
  classical
  induction s using Finset.induction_on with
  --> h : ∀ i ∈ ∅, Nice fun x => f i x  ⊢ Nice fun x => ∑ i ∈ ∅, f i x
  | empty => simpa using Nice.const 0
  --> a : ι;  ha : a ∉ s;  ih : (∀ i ∈ s, Nice fun x => f i x) → Nice fun x => ∑ i ∈ s, f i x
  --> h : ∀ i ∈ insert a s, Nice fun x => f i x  ⊢ Nice fun x => ∑ i ∈ insert a s, f i x
  | insert a s ha ih => simpa [sum_insert ha] using (h a (by simp)).add (ih fun i hi => h i (by simp [hi]))
@[fun_prop] lemma Nice.sum {ι} (s : Finset ι) {f : ι → Sp d → ℝ} (h : ∀ i, Nice fun x => f i x) :
    Nice fun x => ∑ i ∈ s, f i x := Nice.sum' s fun i _ => h i
@[fun_prop] lemma Nice.prod {ι} (s : Finset ι) {f : ι → Sp d → ℝ} (h : ∀ i, Nice fun x => f i x) :
    Nice fun x => ∏ i ∈ s, f i x := by
  classical
  induction s using Finset.induction_on with
  --> ⊢ Nice fun x => ∏ i ∈ ∅, f i x
  | empty => simpa using Nice.const 1
  --> a : ι;  ha : a ∉ s;  ih : Nice fun x => ∏ i ∈ s, f i x  ⊢ Nice fun x => ∏ i ∈ insert a s, f i x
  | insert a s ha ih => simpa [prod_insert ha] using (h a).mul ih

lemma Nice.smooth (hf : Nice f) : ContDiff ℝ (⊤ : ℕ∞) f := by
  induction hf with
  --> c✝ p : ℝ;  a✝¹ : Nice f✝;  hc : 0 < c✝;  h : ∀ (x : Sp d), c✝ ≤ f✝ x;  a✝ : p ≤ 0
  --> a : ContDiff ℝ (↑⊤) f✝  ⊢ ContDiff ℝ ↑⊤ fun x => f✝ x ^ p
  | rpow p _ hc h _ a => exact a.rpow_const_of_ne fun x => (hc.trans_le (h x)).ne'
  | _ => fun_prop
lemma Nice.diff (hf : Nice f) : Differentiable ℝ f := hf.smooth.differentiable (by simp)
lemma Nice.cont (hf : Nice f) : Continuous f := hf.smooth.continuous

lemma pd_const (i : Fin d) (c : ℝ) : pd i (fun _ => c) = fun _ => 0 := by ext; simp [pd]
lemma pd_coord (i j : Fin d) : pd i (fun x => x j) = fun _ => if j = i then 1 else 0 := by
  ext x; simp [pd, (hasFDerivAt_apply (𝕜 := ℝ) j x).fderiv, Pi.single_apply]
lemma pd_add (i : Fin d) (hf : Nice f) (hg : Nice g) :
    pd i (fun x => f x + g x) = fun x => pd i f x + pd i g x := by
  ext x; /-> x : Sp d  ⊢ pd i (fun x => f x + g x) x = pd i f x + pd i g x -/ simp [pd, fderiv_fun_add (hf.diff x) (hg.diff x)]
lemma pd_mul (i : Fin d) (hf : Nice f) (hg : Nice g) :
    pd i (fun x => f x * g x) = fun x => pd i f x * g x + f x * pd i g x := by
  ext x; simp [pd, fderiv_fun_mul (hf.diff x) (hg.diff x)]; /-> x : Sp d  ⊢ f x * (fderiv ℝ g x) (Pi.single i 1) + g x * (fderiv ℝ f x) (Pi.single i 1) = (fderiv ℝ f x) (Pi.single i 1) * g x + f x * (fderiv ℝ g x) (Pi.single i 1) -/ ring
lemma pd_comp (i : Fin d) (hf : Nice f) {φ : ℝ → ℝ} {v : ℝ} {x : Sp d} (h : HasDerivAt φ v (f x)) :
    pd i (fun x => φ (f x)) x = v * pd i f x := by
  have := (h.comp_hasFDerivAt x (hf.diff x).hasFDerivAt).fderiv
  --> this : fderiv ℝ (φ ∘ f) x = v • fderiv ℝ f x
  simp only [Function.comp_def] at this
  --> this : fderiv ℝ (fun x => φ (f x)) x = v • fderiv ℝ f x
  simp [pd, this]
lemma pd_exp (i : Fin d) (hf : Nice f) :
    pd i (fun x => Real.exp (-f x)) = fun x => -pd i f x * Real.exp (-f x) := by
  ext x; rw [pd_comp i hf (hasDerivAt_neg (f x)).exp]; /-> x : Sp d  ⊢ Real.exp (-f x) * -1 * pd i f x = -pd i f x * Real.exp (-f x) -/ ring
lemma pd_sq (i : Fin d) (hf : Nice f) : pd i (fun x => f x ^ 2) = fun x => 2 * f x * pd i f x := by
  simp only [sq, pd_mul i hf hf]; ext; /-> x✝ : Sp d  ⊢ pd i f x✝ * f x✝ + f x✝ * pd i f x✝ = 2 * f x✝ * pd i f x✝ -/ ring
lemma pd_sum {ι} (i : Fin d) (s : Finset ι) {f : ι → Sp d → ℝ} (h : ∀ j ∈ s, Nice fun x => f j x) :
    pd i (fun x => ∑ j ∈ s, f j x) = fun x => ∑ j ∈ s, pd i (fun x => f j x) x := by
  ext x; /-> x : Sp d  ⊢ pd i (fun x => ∑ j ∈ s, f j x) x = ∑ j ∈ s, pd i (fun x => f j x) x -/ simp [pd, fderiv_fun_sum (fun j hj => (h j hj).diff x)]

@[fun_prop] lemma Nice.pd (hf : Nice f) (i : Fin d) : Nice fun x => pd i f x := by
  induction hf with
  --> c : ℝ  ⊢ Nice fun x => Dip.pd i (fun x => c) x
  | const c => rw [pd_const]; /-> ⊢ Nice fun x => (fun x => 0) x -/ fun_prop
  --> j : Fin d  ⊢ Nice fun x => Dip.pd i (fun x => x j) x
  | coord j => rw [pd_coord]; /-> ⊢ Nice fun x => (fun x => if j = i then 1 else 0) x -/ exact .const _
  | bump h c =>
    --> h : ContDiff ℝ (↑⊤) f✝;  c : HasCompactSupport f✝  ⊢ Nice fun x => Dip.pd i f✝ x
    exact .bump ((h.fderiv_right (m := (⊤ : ℕ∞)) (by simp)).clm_apply contDiff_const) (c.fderiv_apply ℝ _)
  --> hf : Nice f✝;  hg : Nice g✝;  a : Nice fun x => Dip.pd i f✝ x;  b : Nice fun x => Dip.pd i g✝ x
  --> ⊢ Nice fun x => Dip.pd i (fun x => f✝ x + g✝ x) x
  | add hf hg a b => rw [pd_add i hf hg]; /-> ⊢ Nice fun x => (fun x => Dip.pd i f✝ x + Dip.pd i g✝ x) x -/ exact a.add b
  --> hf : Nice f✝;  hg : Nice g✝;  a : Nice fun x => Dip.pd i f✝ x;  b : Nice fun x => Dip.pd i g✝ x
  --> ⊢ Nice fun x => Dip.pd i (fun x => f✝ x * g✝ x) x
  | mul hf hg a b => rw [pd_mul i hf hg]; /-> ⊢ Nice fun x => (fun x => Dip.pd i f✝ x * g✝ x + f✝ x * Dip.pd i g✝ x) x -/ exact (a.mul hg).add (hf.mul b)
  --> hf : Nice f✝;  h : ∀ (x : Sp d), 0 ≤ f✝ x;  a : Nice fun x => Dip.pd i f✝ x
  --> ⊢ Nice fun x => Dip.pd i (fun x => Real.exp (-f✝ x)) x
  | exp hf h a => rw [pd_exp i hf]; /-> ⊢ Nice fun x => (fun x => -Dip.pd i f✝ x * Real.exp (-f✝ x)) x -/ exact a.neg.mul (hf.exp h)
  | rpow p hf hc h hp a =>
    --> c✝ p : ℝ;  hf : Nice f✝;  hc : 0 < c✝;  h : ∀ (x : Sp d), c✝ ≤ f✝ x;  hp : p ≤ 0
    --> a : Nice fun x => Dip.pd i f✝ x  ⊢ Nice fun x => Dip.pd i (fun x => f✝ x ^ p) x
    simp only [fun x => pd_comp i hf (Real.hasDerivAt_rpow_const (p := p) (.inl (hc.trans_le (h x)).ne'))]
    --> ⊢ Nice fun x => p * f✝ x ^ (p - 1) * Dip.pd i f✝ x
    exact ((Nice.const p).mul (hf.rpow _ hc h (by linarith))).mul a

lemma Nice.rsqrt (hf : Nice f) {c : ℝ} (hc : 0 < c) (h : ∀ x, c ≤ f x) : Nice fun x => (√(f x))⁻¹ := by
  convert hf.rpow (-(1 / 2)) hc h (by norm_num) with x
  --> x : Sp d  ⊢ (√(f x))⁻¹ = f x ^ (-(1 / 2))
  rw [Real.rpow_neg (hc.le.trans (h x)), Real.sqrt_eq_rpow]

lemma sq2_nonneg (x : Sp d) : 0 ≤ sq2 x := by unfold sq2; /-> ⊢ 0 ≤ ∑ i, x i ^ 2 -/ positivity
@[fun_prop] lemma nice_sq2 : Nice fun x : Sp d => sq2 x := by unfold sq2; /-> ⊢ Nice fun x => ∑ i, x i ^ 2 -/ fun_prop
lemma pd_sq2 (i : Fin d) (x : Sp d) : pd i sq2 x = 2 * x i := by
  unfold sq2
  --> ⊢ pd i (fun x => ∑ i, x i ^ 2) x = 2 * x i
  rw [pd_sum _ _ (fun _ _ => by fun_prop)]
  --> ⊢ (fun x => ∑ j, pd i (fun x => x j ^ 2) x) x = 2 * x i
  simp [pd_sq i (.coord _), pd_coord]
@[fun_prop] lemma nice_gs : Nice fun x : Sp d => gs x :=
  (Nice.const _).mul ((nice_sq2.div 4).exp fun x => by have := sq2_nonneg x; /-> this : 0 ≤ sq2 x  ⊢ 0 ≤ sq2 x / 4 -/ positivity)
lemma gs_pos (x : Sp d) : 0 < gs x := by unfold gs; /-> ⊢ 0 < (√(√(2 * Real.pi) ^ d))⁻¹ * Real.exp (-(sq2 x / 4)) -/ positivity
lemma pd_gs (i : Fin d) (x : Sp d) : pd i gs x = -(x i / 2) * gs x := by
  refine (pd_comp i nice_sq2 (((hasDerivAt_id' (sq2 x)).div_const 4).fun_neg.exp.const_mul _)).trans ?_
  --> ⊢ (√(√(2 * Real.pi) ^ d))⁻¹ * (Real.exp (-(sq2 x / 4)) * -(1 / 4)) * pd i (fun x => sq2 x) x = -(x i / 2) * gs x
  rw [pd_sq2, gs]; /-> ⊢ … * (2 * x i) = -(x i / 2) * ((√(√(2 * Real.pi) ^ d))⁻¹ * Real.exp (-(sq2 x / 4))) -/ ring

def w1 (t : ℝ) : ℝ := (√(2 * Real.pi))⁻¹ * Real.exp (-(1 / 2) * t ^ 2)

lemma gs_sq (x : Sp d) : gs x ^ 2 = ∏ i, w1 (x i) := by
  simp only [w1, gs, prod_mul_distrib, ← Real.exp_sum, ← mul_sum, mul_pow, inv_pow, prod_const, card_univ, Fintype.card_fin]
  --> ⊢ (√(√(2 * Real.pi) ^ d) ^ 2)⁻¹ * Real.exp (-(sq2 x / 4)) ^ 2 = (√(2 * Real.pi) ^ d)⁻¹ * Real.exp (-(1 / 2) * ∑ i, x i ^ 2)
  rw [Real.sq_sqrt (by positivity), ← Real.exp_nat_mul, sq2]; congr 2; /-> ⊢ ↑2 * -((∑ i, x i ^ 2) / 4) = -(1 / 2) * ∑ i, x i ^ 2 -/ ring

/-- At most exponential growth. -/
def Slow (f : Sp d → ℝ) : Prop := ∃ C ≥ 0, ∃ k ≥ 0, ∀ x, |f x| ≤ C * Real.exp (k * ‖x‖)

lemma Slow.mul (hf : Slow f) (hg : Slow g) : Slow fun x => f x * g x := by
  obtain ⟨C, hC, k, hk, a⟩ := hf
  --> C : ℝ;  hC : C ≥ 0;  k : ℝ;  hk : k ≥ 0;  a : ∀ (x : Sp d), |f x| ≤ C * Real.exp (k * ‖x‖)
  obtain ⟨D, hD, l, hl, b⟩ := hg
  --> D : ℝ;  hD : D ≥ 0;  l : ℝ;  hl : l ≥ 0;  b : ∀ (x : Sp d), |g x| ≤ D * Real.exp (l * ‖x‖)
  refine ⟨C * D, by positivity, k + l, by positivity, fun x => ?_⟩
  --> x : Sp d  ⊢ |(fun x => f x * g x) x| ≤ C * D * Real.exp ((k + l) * ‖x‖)
  rw [abs_mul, add_mul, Real.exp_add]
  --> ⊢ |f x| * |g x| ≤ C * D * (Real.exp (k * ‖x‖) * Real.exp (l * ‖x‖))
  grw [a x, b x]; /-> ⊢ C * Real.exp (k * ‖x‖) * (D * Real.exp (l * ‖x‖)) ≤ C * D * (Real.exp (k * ‖x‖) * Real.exp (l * ‖x‖)) -/ linarith

lemma Nice.slow (hf : Nice f) : Slow f := by
  induction hf with
  --> c : ℝ  ⊢ Slow fun x => c
  | const c => exact ⟨|c|, abs_nonneg _, 0, le_rfl, by simp⟩
  | coord j =>
    --> j : Fin d  ⊢ Slow fun x => x j
    refine ⟨1, by simp, 1, by simp, fun x => (norm_le_pi_norm x j).trans ?_⟩
    --> x : Sp d  ⊢ ‖x‖ ≤ 1 * Real.exp (1 * ‖x‖)
    simp only [one_mul]; /-> ⊢ ‖x‖ ≤ Real.exp ‖x‖ -/ linarith [Real.add_one_le_exp ‖x‖]
  | bump h c =>
    --> h : ContDiff ℝ (↑⊤) f✝;  c : HasCompactSupport f✝  ⊢ Slow f✝
    obtain ⟨C, hC⟩ := h.continuous.bounded_above_of_compact_support c
    --> C : ℝ;  hC : ∀ (x : Sp d), ‖f✝ x‖ ≤ C
    exact ⟨C, (norm_nonneg _).trans (hC 0), 0, le_rfl, by simpa using hC⟩
  | add hf hg a b =>
    --> hf : Nice f✝;  hg : Nice g✝;  a : Slow f✝;  b : Slow g✝  ⊢ Slow fun x => f✝ x + g✝ x
    obtain ⟨C, hC, k, hk, a⟩ := a
    --> C : ℝ;  hC : C ≥ 0;  k : ℝ;  hk : k ≥ 0;  a : ∀ (x : Sp d), |f✝ x| ≤ C * Real.exp (k * ‖x‖)
    obtain ⟨D, hD, l, hl, b⟩ := b
    --> D : ℝ;  hD : D ≥ 0;  l : ℝ;  hl : l ≥ 0;  b : ∀ (x : Sp d), |g✝ x| ≤ D * Real.exp (l * ‖x‖)
    refine ⟨C + D, by positivity, k + l, by positivity, fun x => ?_⟩
    --> x : Sp d  ⊢ |(fun x => f✝ x + g✝ x) x| ≤ (C + D) * Real.exp ((k + l) * ‖x‖)
    grw [abs_add_le, a x, b x, add_mul C]; /-> ⊢ C * Real.exp (k * ‖x‖) + D * Real.exp (l * ‖x‖) ≤ C * Real.exp ((k + l) * ‖x‖) + D * Real.exp ((k + l) * ‖x‖) -/ gcongr <;> linarith
  --> hf : Nice f✝;  hg : Nice g✝;  a : Slow f✝;  b : Slow g✝  ⊢ Slow fun x => f✝ x * g✝ x
  | mul hf hg a b => exact a.mul b
  --> hf : Nice f✝;  h : ∀ (x : Sp d), 0 ≤ f✝ x;  a : Slow f✝  ⊢ Slow fun x => Real.exp (-f✝ x)
  | exp hf h a => exact ⟨1, by simp, 0, le_rfl, by simpa using h⟩
  | @rpow f c p hf hc h hp a =>
    --> c p : ℝ;  hc : 0 < c;  h : ∀ (x : Sp d), c ≤ f x;  hp : p ≤ 0;  a : Slow f  ⊢ Slow fun x => f x ^ p
    refine ⟨c ^ p, by positivity, 0, le_rfl, fun x => ?_⟩
    --> x : Sp d  ⊢ |(fun x => f x ^ p) x| ≤ c ^ p * Real.exp (0 * ‖x‖)
    simpa [abs_of_nonneg (Real.rpow_nonneg (hc.le.trans (h x)) p)] using Real.rpow_le_rpow_of_nonpos hc (h x) hp

lemma Slow.int (hf : Slow f) (hc : Continuous f) : Integrable fun x => f x * gs x ^ 2 := by
  obtain ⟨C, hC, k, hk, a⟩ := hf
  --> C : ℝ;  hC : C ≥ 0;  k : ℝ;  hk : k ≥ 0;  a : ∀ (x : Sp d), |f x| ≤ C * Real.exp (k * ‖x‖)
  have h1 : Integrable fun t => Real.exp (k * |t|) * w1 t := by
    refine (((integrable_exp_neg_mul_sq (b := 1 / 4) (by norm_num)).const_mul (Real.exp (k ^ 2))).const_mul
      (√(2 * Real.pi))⁻¹).mono' (by unfold w1; fun_prop) (.of_forall fun t => ?_)
    --> t : ℝ
    --> ⊢ ‖Real.exp (k * |t|) * w1 t‖ ≤ (√(2 * Real.pi))⁻¹ * (Real.exp (k ^ 2) * Real.exp (-(1 / 4) * t ^ 2))
    unfold w1
    --> ⊢ ‖Real.exp (k * |t|) * ((√(2 * Real.pi))⁻¹ * Real.exp (-(1 / 2) * t ^ 2))‖ ≤ …
    rw [Real.norm_of_nonneg (by positivity), mul_left_comm, ← Real.exp_add, ← Real.exp_add]
    --> ⊢ (√(2 * Real.pi))⁻¹ * Real.exp (k * |t| + -(1 / 2) * t ^ 2) ≤ (√(2 * Real.pi))⁻¹ * Real.exp (k ^ 2 + -(1 / 4) * t ^ 2)
    gcongr 2; /-> ⊢ k * |t| + -(1 / 2) * t ^ 2 ≤ k ^ 2 + -(1 / 4) * t ^ 2 -/ nlinarith [sq_nonneg (k - |t| / 2), sq_abs t]
  refine ((Integrable.fintype_prod (ι := Fin d) fun _ => h1).const_mul C).mono'
    (hc.mul (nice_gs.cont.pow 2)).aestronglyMeasurable (.of_forall fun x => ?_)
  --> x : Fin d → ℝ  ⊢ ‖f x * gs x ^ 2‖ ≤ C * ∏ i, Real.exp (k * |x i|) * w1 (x i)
  have : ‖x‖ ≤ ∑ i, |x i| := (pi_norm_le_iff_of_nonneg (by positivity)).2 fun i =>
    single_le_sum (f := fun i => |x i|) (fun _ _ => abs_nonneg _) (mem_univ i)
  rw [prod_mul_distrib, ← gs_sq, ← Real.exp_sum, ← mul_sum, Real.norm_eq_abs, abs_mul, abs_sq, ← mul_assoc]
  --> ⊢ |f x| * gs x ^ 2 ≤ C * Real.exp (k * ∑ i, |x i|) * gs x ^ 2
  grw [a x, this]

lemma Slow.memLp (hf : Slow f) (hc : Continuous f) : MemLp (fun x => f x * gs x) 2 := by
  refine (memLp_two_iff_integrable_sq (hc.mul nice_gs.cont).aestronglyMeasurable).2 ?_
  --> ⊢ Integrable (fun x => (f * fun x => gs x) x ^ 2) volume
  refine ((hf.mul hf).int (hc.mul hc)).congr (.of_forall fun x => ?_)
  --> x : Sp d  ⊢ (fun x => f x * f x * gs x ^ 2) x = (fun x => (f * fun x => gs x) x ^ 2) x
  simp; /-> ⊢ f x * f x * gs x ^ 2 = (f x * gs x) ^ 2 -/ ring

lemma Nice.int (hf : Nice f) : Integrable fun x => f x * gs x ^ 2 := hf.slow.int hf.cont
lemma Nice.memLp (hf : Nice f) : MemLp (fun x => f x * gs x) 2 := hf.slow.memLp hf.cont

lemma Ex_congr (h : ∀ x, f x = g x) : Ex f = Ex g := by rw [funext h]
lemma Ex_add (hf : Nice f) (hg : Nice g) : Ex (fun x => f x + g x) = Ex f + Ex g := by
  simp only [Ex, add_mul, integral_add hf.int hg.int]
lemma Ex_sub (hf : Nice f) (hg : Nice g) : Ex (fun x => f x - g x) = Ex f - Ex g := by
  simp only [Ex, sub_mul, integral_sub hf.int hg.int]
lemma Ex_smul (c : ℝ) (f : Sp d → ℝ) : Ex (fun x => c * f x) = c * Ex f := by
  simp only [Ex, mul_assoc, integral_const_mul]
lemma Ex_sum {ι} (s : Finset ι) {f : ι → Sp d → ℝ} (h : ∀ i, Nice fun x => f i x) :
    Ex (fun x => ∑ i ∈ s, f i x) = ∑ i ∈ s, Ex fun x => f i x := by
  simp only [Ex, sum_mul, integral_finsetSum s fun i _ => (h i).int]
lemma Ex_mono (hf : Nice f) (hg : Nice g) (h : ∀ x, f x ≤ g x) : Ex f ≤ Ex g :=
  integral_mono hf.int hg.int fun x => mul_le_mul_of_nonneg_right (h x) (sq_nonneg _)
lemma Ex_nonneg (h : ∀ x, 0 ≤ f x) : 0 ≤ Ex f := integral_nonneg fun x => mul_nonneg (h x) (sq_nonneg _)

lemma Ex_prod (f : Fin d → ℝ → ℝ) : Ex (fun x => ∏ i, f i (x i)) = ∏ i, ∫ t, f i t * w1 t := by
  simp only [Ex, gs_sq, ← prod_mul_distrib]
  --> ⊢ ∫ (x : Sp d), ∏ x_1, f x_1 (x x_1) * w1 (x x_1) = ∏ i, ∫ (t : ℝ), f i t * w1 t
  exact integral_fintype_prod_volume_eq_prod fun i t => f i t * w1 t

lemma Ex_const (c : ℝ) : Ex (fun _ : Sp d => c) = c := by
  have h : ∫ t, w1 t = 1 := by
    simp only [w1, integral_const_mul, integral_gaussian]
    --> ⊢ (√(2 * Real.pi))⁻¹ * √(Real.pi / (1 / 2)) = 1
    rw [show Real.pi / (1 / 2) = 2 * Real.pi by ring, inv_mul_cancel₀ (by positivity)]
  have h1 := Ex_prod (d := d) fun _ _ => 1
  --> h1 : (Ex fun x => ∏ i, 1) = ∏ i, ∫ (t : ℝ), 1 * w1 t
  simp only [one_mul, h, prod_const_one] at h1
  --> h1 : (Ex fun x => 1) = 1
  simpa [h1] using Ex_smul (d := d) c fun _ => 1

/-- Integration by parts. -/
lemma stein (i : Fin d) (hf : Nice f) (hg : Nice g) :
    Ex (fun x => pd i f x * g x) = Ex fun x => f x * (x i * g x - pd i g x) := by
  have hn : Nice fun x => g x * gs x ^ 2 := by fun_prop
  have e (x) : fderiv ℝ (fun x => g x * gs x ^ 2) x (Pi.single i 1) = -((x i * g x - pd i g x) * gs x ^ 2) := by
    change pd i _ x = _
    --> ⊢ pd i (fun x => g x * gs x ^ 2) x = -((x i * g x - pd i g x) * gs x ^ 2)
    rw [pd_mul i hg (by fun_prop), pd_sq i nice_gs]; simp only [pd_gs]; /-> ⊢ pd i g x * gs x ^ 2 + g x * (2 * gs x * (-(x i / 2) * gs x)) = -((x i * g x - pd i g x) * gs x ^ 2) -/ ring
  have := integral_mul_fderiv_eq_neg_fderiv_mul_of_integrable (μ := volume) (v := Pi.single i 1) (f := f)
    (g := fun x => g x * gs x ^ 2) (by simp only [← mul_assoc]; /-> ⊢ Integrable (fun x => (fderiv ℝ f x) (Pi.single i 1) * g x * gs x ^ 2) volume -/ exact ((hf.pd i).mul hg).int)
    (by simp only [e, mul_neg, ← mul_assoc]; /-> ⊢ Integrable (fun x => -(f x * (x i * g x - pd i g x) * gs x ^ 2)) volume -/ exact (Nice.int (by fun_prop)).neg)
    (by simp only [← mul_assoc]; exact (hf.mul hg).int) (fun x _ => hf.diff x) (fun x _ => hn.diff x)
  --> this : ∫ (x : Sp d), f x * (fderiv ℝ (fun x => g x * gs x ^ 2) x) (Pi.single i 1) = -∫ (x : Sp d), (fderiv ℝ f x) (Pi.single i 1) * (g x * gs x ^ 2)
  simp only [e, mul_neg, integral_neg, neg_inj, ← mul_assoc] at this
  --> this : ∫ (a : Sp d), f a * (a i * g a - pd i g a) * gs a ^ 2 = ∫ (x : Sp d), (fderiv ℝ f x) (Pi.single i 1) * g x * gs x ^ 2
  exact this.symm

/-! ## The base problem: Hermite functions -/

def he : ℕ → ℝ → ℝ
  | 0, _ => 1
  | 1, t => t
  | n + 2, t => (t * he (n + 1) t - √(n + 1) * he n t) / √(n + 1 + 1)

lemma he_rec (n : ℕ) (t : ℝ) : t * he n t = √(n + 1) * he (n + 1) t + √n * he (n - 1) t := by
  cases n with
  --> ⊢ t * he 0 t = √(↑0 + 1) * he (0 + 1) t + √↑0 * he (0 - 1) t
  | zero => simp [he]
  --> ⊢ t * he (n + 1) t = √(↑(n + 1) + 1) * he (n + 1 + 1) t + √↑(n + 1) * he (n + 1 - 1) t
  | succ n => simp only [he, Nat.cast_succ, Nat.add_sub_cancel]; field_simp; /-> ⊢ t * he (n + 1) t = t * he (n + 1) t - √(↑n + 1) * he n t + √(↑n + 1) * he n t -/ ring

lemma he_deriv (n : ℕ) (t : ℝ) : HasDerivAt (fun t => he n t) (√n * he (n - 1) t) t := by
  induction n using Nat.twoStepInduction with
  --> ⊢ HasDerivAt (fun t => he 0 t) (√↑0 * he (0 - 1) t) t
  | zero => simpa [he] using hasDerivAt_const t (1 : ℝ)
  --> ⊢ HasDerivAt (fun t => he 1 t) (√↑1 * he (1 - 1) t) t
  | one => simpa [he] using hasDerivAt_id' t
  | more n a b =>
    --> a : HasDerivAt (fun t => he n t) (√↑n * he (n - 1) t) t
    --> b : HasDerivAt (fun t => he (n + 1) t) (√↑(n + 1) * he (n + 1 - 1) t) t
    --> ⊢ HasDerivAt (fun t => he (n + 2) t) (√↑(n + 2) * he (n + 2 - 1) t) t
    refine ((((hasDerivAt_id' t).fun_mul b).fun_sub (a.const_mul √(n + 1))).div_const √(n + 1 + 1)).congr_deriv ?_
    --> ⊢ (1 * he (n + 1) t + t * (√↑(n + 1) * he (n + 1 - 1) t) - √(↑n + 1) * (√↑n * he (n - 1) t)) / √(↑n + 1 + 1) = √↑(n + 2) * he (n + 2 - 1) t
    rw [div_eq_iff (by positivity)]
    --> ⊢ … - √(↑n + 1) * (√↑n * he (n - 1) t) = √↑(n + 2) * he (n + 2 - 1) t * √(↑n + 1 + 1)
    simp only [Nat.cast_succ, Nat.add_one_sub_one]
    --> ⊢ 1 * he (n + 1) t + t * (√(↑n + 1) * he n t) - √(↑n + 1) * (√↑n * he (n - 1) t) = √(↑n + 1 + 1) * he (n + 1) t * √(↑n + 1 + 1)
    have h1 := Real.sq_sqrt (show (0 : ℝ) ≤ n + 1 by positivity)
    --> h1 : √(↑n + 1) ^ 2 = ↑n + 1
    have h2 := Real.sq_sqrt (show (0 : ℝ) ≤ n + 1 + 1 by positivity)
    --> h2 : √(↑n + 1 + 1) ^ 2 = ↑n + 1 + 1
    linear_combination √(n + 1) * he_rec n t + he (n + 1) t * (h1 - h2)

@[fun_prop] lemma nice_he (n : ℕ) (hf : Nice f) : Nice fun x => he n (f x) := by
  induction n using Nat.twoStepInduction <;> simp only [he] <;> fun_prop

def He (n : Fin d → ℕ) (x : Sp d) : ℝ := ∏ i, he (n i) (x i)
@[fun_prop] lemma nice_He (n : Fin d → ℕ) : Nice fun x => He n x := by unfold He; /-> ⊢ Nice fun x => ∏ i, he (n i) (x i) -/ fun_prop

open Function in
lemma He_update (n : Fin d → ℕ) (x : Sp d) (i : Fin d) (k : ℕ) (t : ℝ) :
    He (update n i k) (update x i t) = he k t * ∏ j ∈ univ.erase i, he (n j) (x j) := by
  rw [He, ← mul_prod_erase _ _ (mem_univ i), update_self, update_self]
  --> ⊢ he k t * ∏ x_1 ∈ univ.erase i, he (update n i k x_1) (update x i t x_1) = …
  congr 1; refine prod_congr rfl fun j hj => ?_
  --> j : Fin d;  hj : j ∈ univ.erase i  ⊢ he (update n i k j) (update x i t j) = he (n j) (x j)
  simp [ne_of_mem_erase hj]

open Function in
lemma He_rec (n : Fin d → ℕ) (i : Fin d) (x : Sp d) :
    x i * He n x = √(n i + 1) * He (update n i (n i + 1)) x + √(n i) * He (update n i (n i - 1)) x := by
  have h (k) := He_update n x i k (x i)
  --> h : ∀ (k : ℕ), He (update n i k) (update x i (x i)) = he k (x i) * ∏ j ∈ univ.erase i, he (n j) (x j)
  have h0 := h (n i)
  --> h0 : He (update n i (n i)) (update x i (x i)) = he (n i) (x i) * ∏ j ∈ univ.erase i, he (n j) (x j)
  simp only [update_eq_self] at h h0
  --> h : ∀ (k : ℕ), He (update n i k) x = he k (x i) * ∏ j ∈ univ.erase i, he (n j) (x j)
  --> h0 : He n x = he (n i) (x i) * ∏ j ∈ univ.erase i, he (n j) (x j)
  rw [h, h, h0, ← mul_assoc, he_rec]; /-> ⊢ (√(↑(n i) + 1) * he (n i + 1) (x i) + √↑(n i) * he (n i - 1) (x i)) * ∏ j ∈ univ.erase i, he (n j) (x j) = √(↑(n i) + 1) * (he (n i + 1) (x i) * ∏ j ∈ univ.erase i, he (n j) (x j)) + √↑(n i) * (he (n i - 1) (x i) * ∏ j ∈ univ.erase i, he (n j) (x j)) -/ ring

open Function in
lemma pd_He (n : Fin d → ℕ) (i : Fin d) (x : Sp d) : pd i (He n) x = √(n i) * He (update n i (n i - 1)) x := by
  have h1 := ((nice_He n).diff (update x i (x i))).hasFDerivAt.comp_hasDerivAt (x i) (hasDerivAt_update x i (x i))
  --> h1 : HasDerivAt ((fun x => He n x) ∘ update x i) ((fderiv ℝ (fun x => He n x) (update x i (x i))) (Pi.single i 1)) (x i)
  have h := He_update n x i (n i - 1) (x i)
  --> h : He (update n i (n i - 1)) (update x i (x i)) = he (n i - 1) (x i) * ∏ j ∈ univ.erase i, he (n j) (x j)
  have h0 := He_update n x i (n i)
  --> h0 : ∀ (t : ℝ), He (update n i (n i)) (update x i t) = he (n i) t * ∏ j ∈ univ.erase i, he (n j) (x j)
  simp only [update_eq_self, comp_def] at h h0 h1
  --> h : He (update n i (n i - 1)) x = he (n i - 1) (x i) * ∏ j ∈ univ.erase i, he (n j) (x j)
  --> h0 : ∀ (t : ℝ), He n (update x i t) = he (n i) t * ∏ j ∈ univ.erase i, he (n j) (x j)
  --> h1 : HasDerivAt (fun x_1 => He n (update x i x_1)) ((fderiv ℝ (fun x => He n x) x) (Pi.single i 1)) (x i)
  simp only [h0] at h1
  --> h1 : HasDerivAt (fun x_1 => he (n i) x_1 * ∏ j ∈ univ.erase i, he (n j) (x j)) … (x i)
  rw [h, ← mul_assoc]
  --> ⊢ pd i (He n) x = √↑(n i) * he (n i - 1) (x i) * ∏ j ∈ univ.erase i, he (n j) (x j)
  exact h1.unique ((he_deriv _ _).mul_const _)

def mom (l i j : ℕ) : ℝ := ∫ t, t ^ l * he i t * he j t * w1 t

lemma mom_eq (l i j : ℕ) : mom l i j = Ex fun x : Sp 1 => x 0 ^ l * he i (x 0) * he j (x 0) := by
  simpa [mom] using (Ex_prod (d := 1) fun _ t => t ^ l * he i t * he j t).symm

lemma mom_succ (l i j : ℕ) : mom (l + 1) i j = √(i + 1) * mom l (i + 1) j + √i * mom l (i - 1) j := by
  simp only [mom_eq, ← Ex_smul]
  --> ⊢ (Ex fun x => x 0 ^ (l + 1) * he i (x 0) * he j (x 0)) = (Ex fun x => √(↑i + 1) * (x 0 ^ l * he (i + 1) (x 0) * he j (x 0))) + Ex fun x => √↑i * (x 0 ^ l * he (i - 1) (x 0) * he j (x 0))
  rw [← Ex_add (by fun_prop) (by fun_prop)]
  --> ⊢ … = Ex fun x => … + …
  exact Ex_congr fun x => by linear_combination x 0 ^ l * he j (x 0) * he_rec i (x 0)

lemma mom_zero (i j : ℕ) : mom 0 i j = if i = j then 1 else 0 := by
  have key (i j : ℕ) : √i * mom 0 (i - 1) j = √(j + 1) * mom 0 i (j + 1) := by
    have h (n : ℕ) (x : Sp 1) : pd 0 (fun x : Sp 1 => he n (x 0)) x = √n * he (n - 1) (x 0) := by
      rw [pd_comp 0 (.coord 0) (he_deriv n _), pd_coord]; /-> ⊢ √↑n * he (n - 1) (x 0) * (fun x => if 0 = 0 then 1 else 0) x = √↑n * he (n - 1) (x 0) -/ simp
    have := stein (d := 1) 0 (nice_he i (.coord 0)) (nice_he j (.coord 0))
    --> this : (Ex fun x => pd 0 (fun x => he i (x 0)) x * he j (x 0)) = Ex fun x => he i (x 0) * (x 0 * he j (x 0) - pd 0 (fun x => he j (x 0)) x)
    simp only [h, he_rec] at this
    --> this : (Ex fun x => √↑i * he (i - 1) (x 0) * he j (x 0)) = Ex fun x => he i (x 0) * (√(↑j + 1) * he (j + 1) (x 0) + √↑j * he (j - 1) (x 0) - √↑j * he (j - 1) (x 0))
    simp only [mom_eq, ← Ex_smul]
    --> ⊢ (Ex fun x => √↑i * (x 0 ^ 0 * he (i - 1) (x 0) * he j (x 0))) = Ex fun x => √(↑j + 1) * (x 0 ^ 0 * he i (x 0) * he (j + 1) (x 0))
    convert this using 2 <;> ext <;> ring
  have pos (j : ℕ) : √(j + 1) ≠ 0 := by positivity
  have z (j) : mom 0 0 (j + 1) = 0 := by simpa [pos] using (key 0 j).symm
  induction j generalizing i with
  | zero =>
    --> ⊢ mom 0 i 0 = if i = 0 then 1 else 0
    cases i with
    --> ⊢ mom 0 0 0 = if 0 = 0 then 1 else 0
    | zero => simp [mom_eq, he, Ex_const]
    --> ⊢ mom 0 (i + 1) 0 = if i + 1 = 0 then 1 else 0
    | succ i => simpa [mom, he] using z i
  | succ j ih =>
    --> ih : ∀ (i : ℕ), mom 0 i j = if i = j then 1 else 0  ⊢ mom 0 i (j + 1) = if i = j + 1 then 1 else 0
    cases i with
    --> ⊢ mom 0 0 (j + 1) = if 0 = j + 1 then 1 else 0
    | zero => simp [z]
    | succ i =>
      --> ⊢ mom 0 (i + 1) (j + 1) = if i + 1 = j + 1 then 1 else 0
      apply mul_left_cancel₀ (pos j)
      --> ⊢ √(↑j + 1) * mom 0 (i + 1) (j + 1) = √(↑j + 1) * if i + 1 = j + 1 then 1 else 0
      rw [← key, ih]; /-> ⊢ (√↑(i + 1) * if i + 1 - 1 = j then 1 else 0) = √(↑j + 1) * if i + 1 = j + 1 then 1 else 0 -/ by_cases h : i = j <;> simp [h]

lemma Ex_mom (l n m : Fin d → ℕ) : Ex (fun x => (∏ i, x i ^ l i) * He n x * He m x) = ∏ i, mom (l i) (n i) (m i) := by
  simp only [He, ← prod_mul_distrib]
  --> ⊢ (Ex fun x => ∏ x_1, x x_1 ^ l x_1 * he (n x_1) (x x_1) * he (m x_1) (x x_1)) = ∏ i, mom (l i) (n i) (m i)
  exact Ex_prod fun i t => t ^ l i * he (n i) t * he (m i) t

/-- The coefficient of an oscillator state. -/
def co (f : Sp d → ℝ) (n : Fin d → ℕ) : ℝ := Ex fun x => f x * He n x

lemma co_pd (hf : Nice f) (i : Fin d) (n : Fin d → ℕ) :
    co (pd i f) n = √(n i + 1) * co f (Function.update n i (n i + 1)) := by
  rw [co, stein i hf (nice_He n), co, ← Ex_smul]
  --> ⊢ (Ex fun x => f x * (x i * He n x - pd i (fun x => He n x) x)) = Ex fun x => √(↑(n i) + 1) * (f x * He (Function.update n i (n i + 1)) x)
  exact Ex_congr fun x => by rw [He_rec, pd_He]; /-> x : Sp d  ⊢ f x * (√(↑(n i) + 1) * … + √↑(n i) * He (Function.update n i (n i - 1)) x - √↑(n i) * He (Function.update n i (n i - 1)) x) = √(↑(n i) + 1) * (f x * He (Function.update n i (n i + 1)) x) -/ ring

lemma zero_of_fourier {F : Sp d → ℝ} (hF : Integrable F)
    (h : ∀ L : Sp d →L[ℝ] ℝ, ∫ x, F x • Complex.exp (L x * Complex.I) = 0) : F =ᵐ[volume] 0 := by
  have := isFiniteMeasure_withDensity_ofReal hF.2
  --> this : IsFiniteMeasure (volume.withDensity fun x => ENNReal.ofReal (F x))
  have := isFiniteMeasure_withDensity_ofReal hF.neg.2
  --> this : IsFiniteMeasure (volume.withDensity fun x => ENNReal.ofReal ((-F) x))
  have m1 := hF.aemeasurable.ennreal_ofReal
  --> m1 : AEMeasurable (fun x => ENNReal.ofReal (F x)) volume
  have m2 := hF.neg.aemeasurable.ennreal_ofReal
  --> m2 : AEMeasurable (fun x => ENNReal.ofReal ((-F) x)) volume
  have e : volume.withDensity (fun x => ENNReal.ofReal (F x)) = volume.withDensity fun x => ENNReal.ofReal ((-F) x) := by
    refine Measure.ext_of_charFunDual (funext fun L => ?_)
    --> L : StrongDual ℝ (Sp d)
    --> ⊢ charFunDual … L = charFunDual (volume.withDensity fun x => ENNReal.ofReal ((-F) x)) L
    have int {G : Sp d → ℝ} (hG : Integrable G) : Integrable fun x => max (G x) 0 • Complex.exp (L x * Complex.I) :=
      hG.pos_part.smul_bdd (f := fun x => Complex.exp (L x * Complex.I)) 1 (by fun_prop) (.of_forall fun x => by simp)
    rw [charFunDual_apply, charFunDual_apply, integral_withDensity_eq_integral_toReal_smul₀ m1 (by simp),
      integral_withDensity_eq_integral_toReal_smul₀ m2 (by simp)]
    --> ⊢ ∫ (x : Sp d), (ENNReal.ofReal (F x)).toReal • Complex.exp (↑(L x) * Complex.I) = ∫ (x : Sp d), (ENNReal.ofReal ((-F) x)).toReal • Complex.exp (↑(L x) * Complex.I)
    simp only [ENNReal.toReal_ofReal']
    --> ⊢ ∫ (x : Sp d), max (F x) 0 • Complex.exp (↑(L x) * Complex.I) = ∫ (x : Sp d), max ((-F) x) 0 • Complex.exp (↑(L x) * Complex.I)
    rw [← sub_eq_zero, ← integral_sub (int hF) (int hF.neg), ← h L]
    --> ⊢ ∫ (a : Sp d), max (F a) 0 • Complex.exp (↑(L a) * Complex.I) - max ((-F) a) 0 • Complex.exp (↑(L a) * Complex.I) = ∫ (x : Sp d), F x • Complex.exp (↑(L x) * Complex.I)
    simp only [← sub_smul, Pi.neg_apply, max_zero_sub_max_neg_zero_eq_self]
  filter_upwards [(withDensity_eq_iff_of_sigmaFinite m1 m2).1 e] with x hx
  --> x : Sp d;  hx : ENNReal.ofReal (F x) = ENNReal.ofReal ((-F) x)  ⊢ F x = 0 x
  have := congrArg ENNReal.toReal hx
  --> this : (ENNReal.ofReal (F x)).toReal = (ENNReal.ofReal ((-F) x)).toReal
  simp only [ENNReal.toReal_ofReal', Pi.neg_apply] at this
  --> this : max (F x) 0 = max (-F x) 0
  rw [← max_zero_sub_max_neg_zero_eq_self (F x), this]; /-> ⊢ max (-F x) 0 - max (-F x) 0 = 0 x -/ simp

lemma He_complete {F : Sp d → ℝ} (hF : MemLp F 2) (h : ∀ n, ∫ x, F x * (He n x * gs x) = 0) : F =ᵐ[volume] 0 := by
  have int {f : Sp d → ℝ} (hf : Nice f) : Integrable fun x => F x * (f x * gs x) := hF.integrable_mul hf.memLp
  have i0 : Integrable fun x => F x * gs x := by simpa using int (.const 1)
  suffices (fun x => F x * gs x) =ᵐ[volume] 0 by
    --> this : (fun x => F x * gs x) =ᵐ[volume] 0
    filter_upwards [this] with x hx
    --> x : Sp d;  hx : F x * gs x = 0 x  ⊢ F x = 0 x
    simpa [(gs_pos x).ne'] using hx
  refine zero_of_fourier i0 fun L => ?_
  --> L : Sp d →L[ℝ] ℝ  ⊢ ∫ (x : Sp d), (F x * gs x) • Complex.exp (↑(L x) * Complex.I) = 0
  obtain ⟨c, hc⟩ : ∃ c : Sp d, ∀ x, L x = ∑ i, x i * c i := ⟨_, L.toLinearMap.pi_apply_eq_sum_univ⟩
  have hL : Nice fun x => L x := by simp only [hc]; /-> ⊢ Nice fun x => ∑ i, x i * c i -/ fun_prop
  have hk (k : ℕ) (n) : ∫ x, F x * (L x ^ k * He n x * gs x) = 0 := by
    induction k generalizing n with
    --> ⊢ ∫ (x : Sp d), F x * (L x ^ 0 * He n x * gs x) = 0
    | zero => simpa using h n
    | succ k ih =>
      --> ih : ∀ (n : Fin d → ℕ), ∫ (x : Sp d), F x * (L x ^ k * He n x * gs x) = 0
      --> ⊢ ∫ (x : Sp d), F x * (L x ^ (k + 1) * He n x * gs x) = 0
      have e (x) : F x * (L x ^ (k + 1) * He n x * gs x) = ∑ i,
          (c i * √(n i + 1) * (F x * (L x ^ k * He (Function.update n i (n i + 1)) x * gs x)) +
           c i * √(n i) * (F x * (L x ^ k * He (Function.update n i (n i - 1)) x * gs x))) := by
        rw [pow_succ]; generalize L x ^ k = y
        --> y : ℝ
        --> ⊢ F x * (y * L x * He n x * gs x) = ∑ i, (c i * √(↑(n i) + 1) * (F x * (y * … * gs x)) + c i * √↑(n i) * (F x * (y * … * gs x)))
        simp only [hc, mul_sum, sum_mul]
        --> ⊢ ∑ i, F x * (y * (x i * c i) * He n x * gs x) = …
        exact sum_congr rfl fun i _ => by linear_combination F x * y * gs x * c i * He_rec n i x
      have I (a : ℝ) (n) := (int ((hL.pow k).mul (nice_He n))).const_mul a
      --> I : ∀ (a : ℝ) (n : Fin d → ℕ), Integrable (fun x => a * (F x * (L x ^ k * He n x * gs x))) volume
      simp only [e]
      --> ⊢ ∫ (x : Sp d), ∑ i, (c i * √(↑(n i) + 1) * (F x * (L x ^ k * He (Function.update n i (n i + 1)) x * gs x)) + c i * √↑(n i) * (F x * (L x ^ k * He (Function.update n i (n i - 1)) x * gs x))) = 0
      rw [integral_finsetSum _ fun i _ => (I _ _).fun_add (I _ _)]
      --> ⊢ ∑ i, ∫ (a : Sp d), c i * √(↑(n i) + 1) * (F a * (L a ^ k * He (Function.update n i (n i + 1)) a * gs a)) + c i * √↑(n i) * (F a * (L a ^ k * He (Function.update n i (n i - 1)) a * gs a)) = 0
      simp [integral_add (I _ _) (I _ _), integral_const_mul, ih]
  have hs : Slow fun x => Real.exp |L x| :=
    ⟨1, by simp, ‖L‖, norm_nonneg _, fun x => by simpa using L.le_opNorm x⟩
  have es (t : ℝ) : HasSum (fun k : ℕ => t ^ k / k.factorial) (Real.exp t) := by
    rw [Real.exp_eq_exp_ℝ]; /-> ⊢ HasSum (fun k => t ^ k / ↑k.factorial) (NormedSpace.exp t) -/ exact NormedSpace.expSeries_div_hasSum_exp t
  have := hasSum_integral_of_dominated_convergence (μ := volume)
    (F := fun (k : ℕ) x => (F x * gs x) • ((L x * Complex.I) ^ k / k.factorial))
    (f := fun x => (F x * gs x) • Complex.exp (L x * Complex.I))
    (fun k x => ‖F x * gs x‖ * (|L x| ^ k / k.factorial))
    (fun k => i0.1.smul (Continuous.aestronglyMeasurable (by fun_prop))) (fun k => .of_forall fun x => by simp)
    (.of_forall fun x => (es _).summable.mul_left _)
    ((hF.integrable_mul (hs.memLp (by fun_prop))).norm.congr (.of_forall fun x => by
      --> x : Sp d
      --> ⊢ (fun a => ‖(F * fun x => Real.exp |L x| * gs x) a‖) x = (fun a => ∑' (n : ℕ), ‖F a * gs a‖ * (|L a| ^ n / ↑n.factorial)) x
      simp only [((es _).mul_left _).tsum_eq]; simp; /-> ⊢ |F x| * (Real.exp |L x| * |gs x|) = |F x| * |gs x| * Real.exp |L x| -/ ring))
    (.of_forall fun x => by rw [Complex.exp_eq_exp_ℂ]; /-> x : Sp d  ⊢ HasSum (fun n => (F x * gs x) • ((↑(L x) * Complex.I) ^ n / ↑n.factorial)) ((F x * gs x) • NormedSpace.exp (↑(L x) * Complex.I)) -/ exact (NormedSpace.expSeries_div_hasSum_exp _).const_smul _)
  --> this : HasSum (fun n => ∫ (a : Sp d), (F a * gs a) • ((↑(L a) * Complex.I) ^ n / ↑n.factorial)) (∫ (a : Sp d), (F a * gs a) • Complex.exp (↑(L a) * Complex.I))
  refine this.unique ?_
  --> ⊢ HasSum (fun n => ∫ (a : Sp d), (F a * gs a) • ((↑(L a) * Complex.I) ^ n / ↑n.factorial)) 0
  convert hasSum_zero with k
  --> k : ℕ  ⊢ ∫ (a : Sp d), (F a * gs a) • ((↑(L a) * Complex.I) ^ k / ↑k.factorial) = 0
  trans ∫ x, (F x * (L x ^ k * He 0 x * gs x)) • (Complex.I ^ k / k.factorial)
  --> ⊢ … = ∫ (x : Sp d), (F x * (L x ^ k * He 0 x * gs x)) • (Complex.I ^ k / ↑k.factorial)
  · congr 1; ext x; simp [He, he]; /-> x : Sp d  ⊢ ↑(F x) * ↑(gs x) * ((↑(L x) * Complex.I) ^ k / ↑k.factorial) = ↑(F x) * (↑(L x) ^ k * ↑(gs x)) * (Complex.I ^ k / ↑k.factorial) -/ ring
  --> ⊢ ∫ (x : Sp d), (F x * (L x ^ k * He 0 x * gs x)) • (Complex.I ^ k / ↑k.factorial) = 0
  · rw [integral_smul_const, hk, zero_smul]

lemma parseval (hf : Nice f) : HasSum (fun n => co f n ^ 2) (Ex fun x => f x ^ 2) := by
  have inn {f g : Sp d → ℝ} (hf : Nice f) (hg : Nice g) : inner ℝ hf.memLp.toLp hg.memLp.toLp = Ex fun x => f x * g x := by
    refine integral_congr_ae ?_
    --> ⊢ (fun a => inner ℝ (↑↑… a) (↑↑… a)) =ᵐ[volume] fun x => (fun x => f x * g x) x * gs x ^ 2
    filter_upwards [hf.memLp.coeFn_toLp, hg.memLp.coeFn_toLp] with x a b
    --> x : Sp d;  a : ↑↑(MemLp.toLp (fun x => f x * gs x) ⋯) x = f x * gs x
    --> b : ↑↑(MemLp.toLp (fun x => g x * gs x) ⋯) x = g x * gs x
    --> ⊢ inner ℝ (… x) (… x) = f x * g x * gs x ^ 2
    rw [a, b]; simp; /-> ⊢ g x * gs x * (f x * gs x) = f x * g x * gs x ^ 2 -/ ring
  have on : Orthonormal ℝ fun n : Fin d → ℕ => (nice_He n).memLp.toLp := by
    refine orthonormal_iff_ite.2 fun n m => ?_
    --> n m : Fin d → ℕ
    --> ⊢ inner ℝ (MemLp.toLp (fun x => He n x * gs x) ⋯) (MemLp.toLp (fun x => He m x * gs x) ⋯) = if n = m then 1 else 0
    rw [inn (nice_He n) (nice_He m)]
    --> ⊢ (Ex fun x => He n x * He m x) = if n = m then 1 else 0
    simpa [mom_zero, prod_boole, funext_iff] using Ex_mom 0 n m
  have := (HilbertBasis.mkOfOrthogonalEqBot on (by
    --> ⊢ (Submodule.span ℝ (Set.range fun n => MemLp.toLp (fun x => He n x * gs x) ⋯))ᗮ = ⊥
    refine (Submodule.eq_bot_iff _).2 fun F hF => Lp.eq_zero_iff_ae_eq_zero.2 (He_complete (Lp.memLp F) fun n => ?_)
    --> F : ↥(Lp ℝ 2 volume)
    --> hF : F ∈ (Submodule.span ℝ (Set.range fun n => MemLp.toLp (fun x => He n x * gs x) ⋯))ᗮ
    --> n : Fin d → ℕ  ⊢ ∫ (x : Sp d), ↑↑F x * (He n x * gs x) = 0
    rw [← hF _ (Submodule.subset_span ⟨n, rfl⟩)]
    --> ⊢ ∫ (x : Sp d), ↑↑F x * (He n x * gs x) = inner ℝ ((fun n => MemLp.toLp (fun x => He n x * gs x) ⋯) n) F
    refine integral_congr_ae ?_
    --> ⊢ (fun x => ↑↑F x * (He n x * gs x)) =ᵐ[volume] fun a => inner ℝ (↑↑… a) (↑↑F a)
    filter_upwards [(nice_He n).memLp.coeFn_toLp] with x a
    --> x : Sp d;  a : ↑↑(MemLp.toLp (fun x => He n x * gs x) ⋯) x = He n x * gs x
    --> ⊢ ↑↑F x * (He n x * gs x) = inner ℝ (↑↑(MemLp.toLp (fun x => He n x * gs x) ⋯) x) (↑↑F x)
    rw [a]; simp)).hasSum_inner_mul_inner hf.memLp.toLp hf.memLp.toLp
  --> this : HasSum (fun i => inner ℝ (MemLp.toLp (fun x => f x * gs x) ⋯) ((HilbertBasis.mkOfOrthogonalEqBot on ⋯) i) * inner ℝ ((HilbertBasis.mkOfOrthogonalEqBot on ⋯) i) (MemLp.toLp (fun x => f x * gs x) ⋯)) (inner ℝ (MemLp.toLp (fun x => f x * gs x) ⋯) (MemLp.toLp (fun x => f x * gs x) ⋯))
  simp only [HilbertBasis.coe_mkOfOrthogonalEqBot, inn hf hf, inn hf (nice_He _), inn (nice_He _) hf] at this
  --> this : HasSum (fun i => (Ex fun x => f x * He i x) * Ex fun x => He i x * f x) (Ex fun x => f x * f x)
  simpa only [co, sq, mul_comm (He _ _)] using this

def grad2 (f : Sp d → ℝ) (x : Sp d) : ℝ := ∑ i, pd i f x ^ 2
@[fun_prop] lemma Nice.grad2 (hf : Nice f) : Nice fun x => grad2 f x := by unfold Dip.grad2; /-> ⊢ Nice fun x => ∑ i, Dip.pd i f x ^ 2 -/ fun_prop

/-- The truncation of the base Hamiltonian. -/
theorem truncation (hf : Nice f) (ρ : ℝ) (S : Finset (Fin d → ℕ))
    (hS : ∀ n ∉ S, ρ ≤ ∑ i, (n i : ℝ) ∨ co f n = 0) :
    ∑ n ∈ S, (∑ i, (n i : ℝ) - ρ) * co f n ^ 2 ≤ Ex (grad2 f) - ρ * Ex fun x => f x ^ 2 := by
  have h (i) : HasSum (fun n => n i * co f n ^ 2) (Ex fun x => pd i f x ^ 2) := by
    have inj : Function.Injective fun n : Fin d → ℕ => Function.update n i (n i + 1) :=
      Function.LeftInverse.injective (g := fun n => Function.update n i (n i - 1)) fun n => by simp
    refine (inj.hasSum_iff fun n hn => ?_).1 ?_
    --> n : Fin d → ℕ;  hn : n ∉ Set.range fun n => Function.update n i (n i + 1)  ⊢ ↑(n i) * co f n ^ 2 = 0
    · by_cases h : n i = 0
      --> h : n i = 0
      · simp [h]
      --> h : ¬n i = 0
      · exact absurd ⟨Function.update n i (n i - 1), by simp; omega⟩ hn
    --> ⊢ HasSum ((fun n => ↑(n i) * co f n ^ 2) ∘ fun n => Function.update n i (n i + 1)) (Ex fun x => pd i f x ^ 2)
    · convert parseval (hf.pd i) with n
      --> n : Fin d → ℕ
      --> ⊢ ((fun n => ↑(n i) * co f n ^ 2) ∘ fun n => Function.update n i (n i + 1)) n = co (fun x => pd i f x) n ^ 2
      rw [co_pd hf, mul_pow, Real.sq_sqrt (by positivity)]; /-> ⊢ … = (↑(n i) + 1) * co f (Function.update n i (n i + 1)) ^ 2 -/ simp
  have := (hasSum_sum (s := univ) fun i _ => h i).sub ((parseval hf).mul_left ρ)
  --> this : HasSum (fun b => ∑ i, ↑(b i) * co f b ^ 2 - ρ * co f b ^ 2) ((∑ i, Ex fun x => pd i f x ^ 2) - ρ * Ex fun x => f x ^ 2)
  simp only [← sum_mul, ← sub_mul] at this
  --> this : HasSum (fun b => (∑ i, ↑(b i) - ρ) * co f b ^ 2) ((∑ i, Ex fun x => pd i f x ^ 2) - ρ * Ex fun x => f x ^ 2)
  rw [← Ex_sum _ (by fun_prop)] at this
  --> this : HasSum (fun b => (∑ i, ↑(b i) - ρ) * co f b ^ 2) ((Ex fun x => ∑ i, pd i f x ^ 2) - ρ * Ex fun x => f x ^ 2)
  refine sum_le_hasSum S (fun n hn => ?_) this
  --> n : Fin d → ℕ;  hn : n ∉ S  ⊢ 0 ≤ (∑ i, ↑(n i) - ρ) * co f n ^ 2
  rcases hS n hn with h | h
  --> h : ρ ≤ ∑ i, ↑(n i)
  · exact mul_nonneg (by linarith) (sq_nonneg _)
  --> h : co f n = 0
  · simp [h]

end Dip
end

/-! ## Energy forms, symmetry, and Löwdin's inner projection -/
noncomputable section
namespace Dip
open MeasureTheory Finset

section
variable {d : ℕ} {f U : Sp d → ℝ}

/-- The quadratic form of `H - E`, where `H` is the oscillator, less its ground-state energy, plus `U`. -/
def En (U : Sp d → ℝ) (E : ℝ) (f : Sp d → ℝ) : ℝ := Ex fun x => grad2 f x + (U x - E) * f x ^ 2
def GBound (U : Sp d → ℝ) (E : ℝ) : Prop := ∀ f, Nice f → 0 ≤ En U E f
def LBound (U : Sp d → ℝ) (E : ℝ) : Prop := ∀ ψ : Sp d → ℝ, ContDiff ℝ (⊤ : ℕ∞) ψ → HasCompactSupport ψ →
  0 ≤ ∫ x, grad2 ψ x + (sq2 x / 4 - d / 2 + U x - E) * ψ x ^ 2

lemma ground_rep (hU : Nice U) (hf : Nice f) (E : ℝ) :
    ∫ x, grad2 (fun x => f x * gs x) x + (sq2 x / 4 - d / 2 + U x - E) * (f x * gs x) ^ 2 = En U E f := by
  have h (i) : Ex (fun x => f x ^ 2 * (x i * x i - 1) - 2 * f x * pd i f x * x i) = 0 := by
    have := stein i (hf.pow 2) (.coord i)
    --> this : (Ex fun x => pd i (fun x => f x ^ 2) x * x i) = Ex fun x => f x ^ 2 * (x i * x i - pd i (fun x => x i) x)
    simp only [pd_sq i hf, pd_coord, if_true] at this
    --> this : (Ex fun x => 2 * f x * pd i f x * x i) = Ex fun x => f x ^ 2 * (x i * x i - 1)
    rw [Ex_sub (by fun_prop) (by fun_prop), this, sub_self]
  trans Ex fun x => (grad2 f x + (U x - E) * f x ^ 2) + ∑ i, 1 / 2 * (f x ^ 2 * (x i * x i - 1) - 2 * f x * pd i f x * x i)
  --> ⊢ … = Ex fun x => grad2 f x + (U x - E) * f x ^ 2 + ∑ i, 1 / 2 * (f x ^ 2 * (x i * x i - 1) - 2 * f x * pd i f x * x i)
  · unfold Ex; congr 1; ext x
    --> x : Sp d  ⊢ … = (fun x => …) x * gs x ^ 2
    have : grad2 (fun x => f x * gs x) x + (∑ i, (x i ^ 2 / 4 - 1 / 2)) * (f x * gs x) ^ 2 =
        (grad2 f x + ∑ i, 1 / 2 * (f x ^ 2 * (x i * x i - 1) - 2 * f x * pd i f x * x i)) * gs x ^ 2 := by
      simp only [grad2, pd_mul _ hf nice_gs, pd_gs, sum_mul, ← sum_add_distrib]
      --> ⊢ ∑ x_1, ((pd x_1 f x * gs x + f x * (-(x x_1 / 2) * gs x)) ^ 2 + (x x_1 ^ 2 / 4 - 1 / 2) * (f x * gs x) ^ 2) = ∑ i, (pd i f x ^ 2 + …) * gs x ^ 2
      exact sum_congr rfl fun i _ => by ring
    rw [sum_sub_distrib, ← sum_div, sum_const, card_univ, Fintype.card_fin, nsmul_eq_mul] at this
    --> this : grad2 (fun x => f x * gs x) x + ((∑ i, x i ^ 2) / 4 - ↑d * (1 / 2)) * (f x * gs x) ^ 2 = …
    unfold sq2; /-> ⊢ grad2 (fun x => f x * gs x) x + ((∑ i, x i ^ 2) / 4 - ↑d / 2 + U x - E) * (f x * gs x) ^ 2 = … -/ linear_combination this
  --> ⊢ (Ex fun x => grad2 f x + (U x - E) * f x ^ 2 + ∑ i, 1 / 2 * (f x ^ 2 * (x i * x i - 1) - 2 * f x * pd i f x * x i)) = En U E f
  · rw [Ex_add (by fun_prop) (by fun_prop), Ex_sum _ (by fun_prop)]
    --> ⊢ ((Ex fun x => grad2 f x + (U x - E) * f x ^ 2) + ∑ i, Ex fun x => …) = En U E f
    simp only [Ex_smul, h]; /-> ⊢ (Ex fun x => grad2 f x + (U x - E) * f x ^ 2) + ∑ x, 1 / 2 * 0 = En U E f -/ simp [En]

lemma GBound.toL (hU : Nice U) {E : ℝ} (h : GBound U E) : LBound U E := fun ψ hψ hc => by
  --> ⊢ 0 ≤ ∫ (x : Sp d), grad2 ψ x + (sq2 x / 4 - ↑d / 2 + U x - E) * ψ x ^ 2
  have hf : Nice fun x => ψ x * (gs x)⁻¹ := .bump (hψ.mul (nice_gs.smooth.inv fun x => (gs_pos x).ne')) hc.mul_right
  have := ground_rep hU hf E
  --> this : ∫ (x : Sp d), grad2 (fun x => ψ x * (gs x)⁻¹ * gs x) x + (sq2 x / 4 - ↑d / 2 + U x - E) * (ψ x * (gs x)⁻¹ * gs x) ^ 2 = En U E fun x => ψ x * (gs x)⁻¹
  simp only [inv_mul_cancel_right₀ (gs_pos _).ne'] at this
  --> this : ∫ (x : Sp d), grad2 (fun x => ψ x) x + (sq2 x / 4 - ↑d / 2 + U x - E) * ψ x ^ 2 = En U E fun x => ψ x * (gs x)⁻¹
  exact this ▸ h _ hf

lemma LBound.toG (hU : Nice U) {E : ℝ} (h : LBound U E) : GBound U E := fun f hf => by
  --> ⊢ 0 ≤ En U E f
  let χ : ContDiffBump (0 : Sp d) := ⟨1, 2, by norm_num, by norm_num⟩
  have hχ : Nice χ := .bump χ.contDiff χ.hasCompactSupport
  choose C hC using fun i => (hχ.pd i).cont.bounded_above_of_compact_support (χ.hasCompactSupport.fderiv_apply ℝ _)
  --> C : Fin d → ℝ;  hC : ∀ (i : Fin d) (x : Sp d), ‖pd i (↑χ) x‖ ≤ C i
  let F (t : ℝ) (x : Sp d) : ℝ :=
    (∑ i, (pd i f x * χ (t • x) + f x * (t * pd i χ (t • x))) ^ 2 + (U x - E) * (f x * χ (t • x)) ^ 2) * gs x ^ 2
  have c1 := hf.cont; have c2 := hU.cont; have c3 := hχ.cont
  --> c1 : Continuous f;  c2 : Continuous U;  c3 : Continuous ↑χ
  have c4 (i) := (hf.pd i).cont
  --> c4 : ∀ (i : Fin d), Continuous fun x => pd i f x
  have c5 (i) := (hχ.pd i).cont
  --> c5 : ∀ (i : Fin d), Continuous fun x => pd i (↑χ) x
  have hc : ContinuousAt (fun t => ∫ x, F t x) 0 := by
    refine continuousAt_of_dominated (bound := fun x =>
      (∑ i, 2 * (pd i f x ^ 2 * 1 + f x ^ 2 * (1 * C i ^ 2)) + (1 + (U x - E) ^ 2) * (f x ^ 2 * 1)) * gs x ^ 2)
      (.of_forall fun t => Continuous.aestronglyMeasurable (by have := (nice_gs (d := d)).cont; fun_prop)) ?_
      (Nice.int (by fun_prop)) (.of_forall fun x => Continuous.continuousAt (by fun_prop))
    --> ⊢ ∀ᶠ (x : ℝ) in nhds 0, ∀ᵐ (a : Sp d), ‖F x a‖ ≤ (∑ i, 2 * (pd i f a ^ 2 * 1 + f a ^ 2 * (1 * C i ^ 2)) + (1 + (U a - E) ^ 2) * (f a ^ 2 * 1)) * gs a ^ 2
    filter_upwards [Ioo_mem_nhds (a := (-1 : ℝ)) (b := 1) (x := 0) (by simp) (by simp)] with t ht
    --> t : ℝ;  ht : t ∈ Set.Ioo (-1) 1  ⊢ ∀ᵐ (a : Sp d), ‖F t a‖ ≤ …
    refine .of_forall fun x => ?_
    --> x : Sp d
    --> ⊢ ‖F t x‖ ≤ (∑ i, 2 * (pd i f x ^ 2 * 1 + f x ^ 2 * (1 * C i ^ 2)) + (1 + (U x - E) ^ 2) * (f x ^ 2 * 1)) * gs x ^ 2
    have h1 : χ (t • x) ^ 2 ≤ 1 := pow_le_one₀ χ.nonneg χ.le_one
    simp only [F, Real.norm_eq_abs, abs_mul, abs_sq]
    --> ⊢ |∑ i, (pd i f x * ↑χ (t • x) + f x * (t * pd i (↑χ) (t • x))) ^ 2 + (U x - E) * (f x * ↑χ (t • x)) ^ 2| * gs x ^ 2 ≤ …
    grw [abs_add_le, abs_of_nonneg (by positivity), abs_mul, abs_sq, mul_pow]
    --> ⊢ (… + |U x - E| * (f x ^ 2 * ↑χ (t • x) ^ 2)) * gs x ^ 2 ≤ …
    gcongr (∑ i, ?_ + ?_ * (_ * ?_)) * _ with i
    --> i : Fin d;  a✝ : i ∈ univ
    --> ⊢ (pd i f x * ↑χ (t • x) + f x * (t * pd i (↑χ) (t • x))) ^ 2 ≤ 2 * (pd i f x ^ 2 * 1 + f x ^ 2 * (1 * C i ^ 2))
    · grw [add_sq_le]; simp only [mul_pow]
      --> ⊢ 2 * (pd i f x ^ 2 * ↑χ (t • x) ^ 2 + f x ^ 2 * (t ^ 2 * pd i (↑χ) (t • x) ^ 2)) ≤ …
      gcongr 2 * (_ * ?_ + _ * (?_ * ?_))
      --> ⊢ t ^ 2 ≤ 1
      · nlinarith [ht.1, ht.2]
      --> ⊢ pd i (↑χ) (t • x) ^ 2 ≤ C i ^ 2
      · exact sq_le_sq.2 ((hC i _).trans (le_abs_self _))
    --> ⊢ |U x - E| ≤ 1 + (U x - E) ^ 2
    · nlinarith [sq_abs (U x - E), sq_nonneg (|U x - E| - 1)]
  have h0 : ∫ x, F 0 x = En U E f := by
    simp [F, χ.one_of_mem_closedBall (Metric.mem_closedBall_self χ.rIn_pos.le), En, Ex, grad2]
  rw [← h0]
  --> ⊢ 0 ≤ ∫ (x : Sp d), F 0 x
  refine ge_of_tendsto (hc.tendsto.mono_left (nhdsWithin_le_nhds (s := {0}ᶜ))) (eventually_nhdsWithin_of_forall fun t ht => ?_)
  --> t : ℝ;  ht : t ∈ {0}ᶜ  ⊢ 0 ≤ ∫ (x : Sp d), F t x
  have k : HasCompactSupport fun x => χ (t • x) := χ.hasCompactSupport.comp_smul ht
  have n : Nice fun x => χ (t • x) := .bump (χ.contDiff.comp (by fun_prop)) k
  have := h _ ((hf.mul n).mul nice_gs).smooth (k.mul_left.mul_right)
  --> this : 0 ≤ ∫ (x : Sp d), grad2 (fun x => f x * ↑χ (t • x) * gs x) x + (sq2 x / 4 - ↑d / 2 + U x - E) * (f x * ↑χ (t • x) * gs x) ^ 2
  rw [ground_rep hU (hf.mul n)] at this
  --> this : 0 ≤ En U E fun x => f x * ↑χ (t • x)
  have e (i x) : pd i (fun x => χ (t • x)) x = t * pd i χ (t • x) := by simp [pd, fderiv_comp_smul]
  simpa only [En, Ex, grad2, pd_mul _ hf n, e] using this

lemma integral_involution (T : Sp d → Sp d) (hl : IsLinearMap ℝ T) (hi : Function.Involutive T) (F : Sp d → ℝ) :
    ∫ x, F (T x) = ∫ x, F x := by
  let e := (LinearEquiv.ofInvolutive (hl.mk' T) hi).toContinuousLinearEquiv
  have hd : |LinearMap.det (hl.mk' T)| = 1 := by
    have := congrArg LinearMap.det (show hl.mk' T * hl.mk' T = 1 from LinearMap.ext hi)
    --> this : LinearMap.det (IsLinearMap.mk' T hl * IsLinearMap.mk' T hl) = LinearMap.det 1
    rw [map_mul, map_one, mul_self_eq_one_iff] at this
    --> this : LinearMap.det (IsLinearMap.mk' T hl) = 1 ∨ LinearMap.det (IsLinearMap.mk' T hl) = -1
    rcases this with h | h <;> simp [h]
  have m := Measure.map_linearMap_addHaar_eq_smul_addHaar volume (f := hl.mk' T) (fun h => by simp [h] at hd)
  --> m : Measure.map (⇑(IsLinearMap.mk' T hl)) volume = ENNReal.ofReal |(LinearMap.det (IsLinearMap.mk' T hl))⁻¹| • volume
  rw [abs_inv, hd, inv_one, ENNReal.ofReal_one, one_smul] at m
  --> m : Measure.map (⇑(IsLinearMap.mk' T hl)) volume = volume
  exact (MeasurePreserving.mk (f := T) e.continuous.measurable m).integral_comp e.toHomeomorph.measurableEmbedding F

/-- A symmetry of the oscillator. -/
structure Flip (T : Sp d → Sp d) : Prop where
  nice {f : Sp d → ℝ} : Nice f → Nice fun x => f (T x)
  ex (f : Sp d → ℝ) : Ex (fun x => f (T x)) = Ex f
  grad {f : Sp d → ℝ} : Nice f → ∀ x, grad2 (fun x => f (T x)) x = grad2 f (T x)

lemma flip_of (T : Sp d → Sp d) (hl : IsLinearMap ℝ T) (hi : Function.Involutive T) (hn : ∀ i, Nice fun x => T x i)
    (hs : ∀ x, sq2 (T x) = sq2 x) (hg : ∀ c : Sp d, ∑ i, (∑ j, T (Pi.single i 1) j * c j) ^ 2 = ∑ i, c i ^ 2) : Flip T := by
  let e := (LinearEquiv.ofInvolutive (hl.mk' T) hi).toContinuousLinearEquiv
  refine ⟨fun hf => ?_, fun f => ?_, fun {f} hf x => ?_⟩
  --> f✝ : Sp d → ℝ;  hf : Nice f✝  ⊢ Nice fun x => f✝ (T x)
  · induction hf with
    --> c : ℝ  ⊢ Nice fun x => (fun x => c) (T x)
    | const c => exact .const c
    --> i : Fin d  ⊢ Nice fun x => (fun x => x i) (T x)
    | coord i => exact hn i
    --> h : ContDiff ℝ (↑⊤) f✝;  c : HasCompactSupport f✝
    | bump h c => exact .bump (h.comp e.contDiff) (c.comp_homeomorph e.toHomeomorph)
    --> a✝ : Nice g✝;  a : Nice fun x => f✝ (T x);  b : Nice fun x => g✝ (T x)
    --> ⊢ Nice fun x => (fun x => f✝ x + g✝ x) (T x)
    | add _ _ a b => exact a.add b
    --> a✝ : Nice g✝;  a : Nice fun x => f✝ (T x);  b : Nice fun x => g✝ (T x)
    --> ⊢ Nice fun x => (fun x => f✝ x * g✝ x) (T x)
    | mul _ _ a b => exact a.mul b
    --> h : ∀ (x : Sp d), 0 ≤ f✝ x;  a : Nice fun x => f✝ (T x)
    --> ⊢ Nice fun x => (fun x => Real.exp (-f✝ x)) (T x)
    | exp _ h a => exact a.exp fun _ => h _
    --> c✝ p : ℝ;  hc : 0 < c✝;  h : ∀ (x : Sp d), c✝ ≤ f✝ x;  hp : p ≤ 0;  a : Nice fun x => f✝ (T x)
    --> ⊢ Nice fun x => (fun x => f✝ x ^ p) (T x)
    | rpow p _ hc h hp a => exact a.rpow p hc (fun _ => h _) hp
  --> f : Sp d → ℝ  ⊢ (Ex fun x => f (T x)) = Ex f
  · simpa only [Ex, gs, hs] using integral_involution T hl hi fun x => f x * gs x ^ 2
  --> f : Sp d → ℝ;  hf : Nice f;  x : Sp d  ⊢ grad2 (fun x => f (T x)) x = grad2 f (T x)
  · rw [grad2, grad2, ← hg fun i => pd i f (T x)]
    --> ⊢ ∑ i, pd i (fun x => f (T x)) x ^ 2 = ∑ i, (∑ j, T (Pi.single i 1) j * pd j f (T x)) ^ 2
    refine sum_congr rfl fun i _ => ?_
    --> i : Fin d;  x✝ : i ∈ univ
    --> ⊢ pd i (fun x => f (T x)) x ^ 2 = (∑ j, T (Pi.single i 1) j * pd j f (T x)) ^ 2
    have : pd i (fun x => f (T x)) x = fderiv ℝ f (T x) (T (Pi.single i 1)) := by
      exact congrArg (· (Pi.single i 1)) (e.comp_right_fderiv (f := f) (x := x))
    rw [this]
    --> ⊢ (fderiv ℝ f (T x)) (T (Pi.single i 1)) ^ 2 = (∑ j, T (Pi.single i 1) j * pd j f (T x)) ^ 2
    conv_lhs => rw [pi_eq_sum_univ' (T (Pi.single i 1))]
    --> ⊢ (fderiv ℝ f (T x)) (∑ i_1, T (Pi.single i 1) i_1 • Pi.single i_1 1) ^ 2 = …
    simp [pd]
end

def mirror (x : Sp 4) : Sp 4 := ![-x 0, -x 1, x 2, x 3]
def swap (x : Sp 4) : Sp 4 := ![x 2, x 3, x 0, x 1]

lemma flip_mirror : Flip mirror := by
  refine flip_of _ ⟨fun x y => ?_, fun c x => ?_⟩ (fun x => ?_) (fun i => ?_) (fun x => ?_) (fun c => ?_)
  --> x y : Sp 4  ⊢ mirror (x + y) = mirror x + mirror y
  iterate 3 ext i; fin_cases i <;> simp [mirror, add_comm]
  --> i : Fin 4  ⊢ Nice fun x => mirror x i
  · fin_cases i <;> simp [mirror] <;> fun_prop
  --> x : Sp 4  ⊢ sq2 (mirror x) = sq2 x
  all_goals simp [mirror, sq2, Fin.sum_univ_four]

lemma flip_swap : Flip swap := by
  refine flip_of _ ⟨fun x y => ?_, fun c x => ?_⟩ (fun x => ?_) (fun i => ?_) (fun x => ?_) (fun c => ?_)
  --> x y : Sp 4  ⊢ swap (x + y) = swap x + swap y
  iterate 3 ext i; fin_cases i <;> simp [swap]
  --> i : Fin 4  ⊢ Nice fun x => swap x i
  · fin_cases i <;> simp [swap] <;> fun_prop
  --> x : Sp 4  ⊢ sq2 (swap x) = sq2 x
  all_goals simp [swap, sq2, Fin.sum_univ_four]; ring

/-- Invariance under the symmetries of a square in the plane. -/
structure Symm (f : Sp 4 → ℝ) : Prop where
  nice : Nice f
  mir (x) : f (mirror x) = f x
  swp (x) : f (swap x) = f x

/-- The lowest energy is found among the symmetric functions. -/
theorem symmetrize {U : Sp 4 → ℝ} (hU : Symm U) {E : ℝ} (h : ∀ f, Symm f → 0 ≤ En U E f) : GBound U E := fun f hf => by
  --> ⊢ 0 ≤ En U E f
  have nU := hU.nice
  --> nU : Nice U
  let P (g : Sp 4 → ℝ) : Prop := Nice g ∧ En U E g = En U E f
  have step {T : Sp 4 → Sp 4} (hT : Flip T) (e : ∀ x, U (T x) = U x) {g} (hg : P g) : P fun x => g (T x) :=
    ⟨hT.nice hg.1, by
      --> T : Sp 4 → Sp 4;  hT : Flip T;  e : ∀ (x : Sp 4), U (T x) = U x;  g : Sp 4 → ℝ;  hg : P g
      --> ⊢ (En U E fun x => g (T x)) = En U E f
      rw [← hg.2, En, En, ← hT.ex fun x => grad2 g x + (U x - E) * g x ^ 2]; /-> ⊢ (Ex fun x => grad2 (fun x => g (T x)) x + (U x - E) * g (T x) ^ 2) = Ex fun x => grad2 g (T x) + (U (T x) - E) * g (T x) ^ 2 -/ simp only [hT.grad hg.1, e]⟩
  have m {g} := @step _ flip_mirror hU.mir g
  --> m : ∀ {g : Sp 4 → ℝ}, P g → P fun x => g (mirror x)
  have s {g} := @step _ flip_swap hU.swp g
  --> s : ∀ {g : Sp 4 → ℝ}, P g → P fun x => g (swap x)
  have p : P f := ⟨hf, rfl⟩
  let G : Fin 8 → Subtype P := ![⟨_, m (m p)⟩, ⟨_, m p⟩, ⟨_, s p⟩, ⟨_, m (s p)⟩, ⟨_, s (m p)⟩, ⟨_, m (s (m p))⟩,
    ⟨_, s (m (s p))⟩, ⟨_, m (s (m (s p)))⟩]
  have n (j) : Nice fun x => (G j).1 x := (G j).2.1
  have sy : Symm fun x => ∑ j, (G j).1 x ^ 2 := by
    refine ⟨.sum _ fun j => (n j).pow 2, fun x => ?_, fun x => ?_⟩ <;>
    · simp [Fin.sum_univ_eight, G, mirror, swap]; ring
  obtain ⟨g, n, sy, en⟩ : ∃ g : Fin 8 → Sp 4 → ℝ, (∀ j, Nice (g j)) ∧ (Symm fun x => ∑ j, g j x ^ 2) ∧
    ∀ j, En U E (g j) = En U E f := ⟨_, n, sy, fun j => (G j).2.2⟩
  have key (ε : ℝ) (hε : 0 < ε) : 0 ≤ 8 * En U E f + ε * Ex fun x => U x - E := by
    have n1 := sy.nice.add (.const ε)
    --> n1 : Nice fun x => ∑ j, g j x ^ 2 + ε
    have n2 : Nice fun x => √(∑ j, g j x ^ 2 + ε) := by
      simpa only [← div_eq_mul_inv, Real.div_sqrt] using n1.mul (n1.rsqrt hε fun x => le_add_of_nonneg_left (by positivity))
    refine (h _ ⟨n2, fun x => by rw [sy.mir], fun x => by rw [sy.swp]⟩).trans ?_
    --> ⊢ (En U E fun x => √(∑ j, g j x ^ 2 + ε)) ≤ 8 * En U E f + ε * Ex fun x => U x - E
    trans Ex fun x => ∑ j, (grad2 (g j) x + (U x - E) * g j x ^ 2) + ε * (U x - E)
    --> ⊢ … ≤ Ex fun x => ∑ j, (grad2 (g j) x + (U x - E) * g j x ^ 2) + ε * (U x - E)
    · refine Ex_mono (n2.grad2.add (.mul (by fun_prop) (n2.pow 2))) (by fun_prop) fun x => ?_
      --> x : Sp 4
      --> ⊢ grad2 (fun x => √(∑ j, g j x ^ 2 + ε)) x + (U x - E) * (fun x => √(∑ j, g j x ^ 2 + ε)) x ^ 2 ≤ …
      have pos : 0 < ∑ j, g j x ^ 2 + ε := by positivity
      have : grad2 (fun x => √(∑ j, g j x ^ 2 + ε)) x ≤ ∑ j, grad2 (g j) x := by
        unfold grad2; rw [sum_comm]; refine sum_le_sum fun i _ => ?_
        --> i : Fin 4;  x✝ : i ∈ univ  ⊢ pd i (fun x => √(∑ j, g j x ^ 2 + ε)) x ^ 2 ≤ ∑ x_1, pd i (g x_1) x ^ 2
        rw [pd_comp i sy.nice (((hasDerivAt_id' _).add_const ε).sqrt pos.ne'), pd_sum _ _ fun j _ => (n j).pow 2]
        --> ⊢ (1 / (2 * √(∑ j, g j x ^ 2 + ε)) * (fun x => ∑ j, pd i (fun x => g j x ^ 2) x) x) ^ 2 ≤ ∑ x_1, pd i (g x_1) x ^ 2
        simp only [pd_sq i (n _), mul_assoc, ← mul_sum]
        --> ⊢ (1 / (2 * √(∑ j, g j x ^ 2 + ε)) * (2 * ∑ i_1, g i_1 x * pd i (g i_1) x)) ^ 2 ≤ ∑ x_1, pd i (g x_1) x ^ 2
        have := sum_mul_sq_le_sq_mul_sq univ (fun j => g j x) fun j => pd i (g j) x
        --> this : (∑ i_1, g i_1 x * pd i (g i_1) x) ^ 2 ≤ (∑ i, g i x ^ 2) * ∑ i_1, pd i (g i_1) x ^ 2
        have h2 : 0 ≤ ε * ∑ j, pd i (g j) x ^ 2 := by positivity
        rw [mul_pow, div_pow, mul_pow, Real.sq_sqrt pos.le, div_mul_eq_mul_div, div_le_iff₀ (by positivity)]
        --> ⊢ 1 ^ 2 * … ^ 2 ≤ (∑ x_1, pd i (g x_1) x ^ 2) * (2 ^ 2 * (∑ j, g j x ^ 2 + ε))
        linarith
      rw [Real.sq_sqrt pos.le, sum_add_distrib, ← mul_sum]; /-> ⊢ … + (U x - E) * (∑ j, g j x ^ 2 + ε) ≤ ∑ x_1, grad2 (g x_1) x + (U x - E) * ∑ i, g i x ^ 2 + ε * (U x - E) -/ linarith
    --> ⊢ (Ex fun x => ∑ j, (grad2 (g j) x + (U x - E) * g j x ^ 2) + ε * (U x - E)) ≤ …
    · rw [Ex_add (by fun_prop) (by fun_prop), Ex_sum _ (by fun_prop), Ex_smul]
      --> ⊢ ((∑ i, Ex fun x => grad2 (g i) x + (U x - E) * g i x ^ 2) + ε * Ex fun x => U x - E) ≤ …
      change ∑ j, En U E (g j) + _ ≤ _
      --> ⊢ (∑ j, En U E (g j) + ε * Ex fun x => U x - E) ≤ 8 * En U E f + ε * Ex fun x => U x - E
      simp [en]
  have := ge_of_tendsto (((by fun_prop : Continuous fun ε : ℝ => 8 * En U E f + ε * Ex fun x => U x - E).tendsto 0).mono_left
    (nhdsWithin_le_nhds (s := Set.Ioi 0))) (eventually_nhdsWithin_of_forall key)
  --> this : 0 ≤ 8 * En U E f + 0 * Ex fun x => U x - E
  linarith

/-- Löwdin's inner projection of `H - ρ` on one function `u`.  If the intermediate Hamiltonian shows that `H - ρ` has only one
negative direction, and `⟨u|H - ρ|u⟩ < 0`, then `H - ρ ≥ |w⟩⟨w| / ⟨u|w⟩` with `w = (H - ρ) u`.  The lowest eigenvalue of that
intermediate Hamiltonian is `ρ + ⟨w|w⟩ / ⟨u|w⟩`. -/
theorem lowdin {U u w φ : Sp 4 → ℝ} (hU : Symm U) (hu : Symm u) (hw : Nice w) (hφ : Nice φ) {ρ E : ℝ}
    (gap : ∀ f, Symm f → 0 ≤ En U ρ f + Ex (fun x => f x * φ x) ^ 2)
    (eq : ∀ f, Nice f → Ex (fun x => ∑ i, pd i f x * pd i u x + (U x - ρ) * (f x * u x)) = Ex fun x => f x * w x)
    (neg : Ex (fun x => u x * w x) < 0) (hE : Ex (fun x => w x * w x) + (ρ - E) * Ex (fun x => u x * w x) ≤ 0) :
    GBound U E := by
  refine symmetrize hU fun f hf => ?_
  --> f : Sp 4 → ℝ;  hf : Symm f  ⊢ 0 ≤ En U E f
  have nU := hU.nice; have nu := hu.nice; have nf := hf.nice
  --> nU : Nice U;  nu : Nice u;  nf : Nice f
  have quad (s t : ℝ) : 0 ≤ s ^ 2 * En U ρ f + 2 * s * t * Ex (fun x => f x * w x) + t ^ 2 * Ex (fun x => u x * w x)
      + (s * Ex (fun x => f x * φ x) + t * Ex (fun x => u x * φ x)) ^ 2 := by
    convert gap (fun x => s * f x + t * u x) ⟨by fun_prop, by simp [hf.mir, hu.mir], by simp [hf.swp, hu.swp]⟩ using 2
    --> ⊢ … = En U ρ fun x => s * f x + t * u x
    · rw [← eq f nf, ← eq u nu]; simp only [En, ← Ex_smul]
      --> ⊢ (((Ex fun x => s ^ 2 * (grad2 f x + (U x - ρ) * f x ^ 2)) + Ex fun x => 2 * s * t * (∑ i, pd i f x * pd i u x + (U x - ρ) * (f x * u x))) + Ex fun x => t ^ 2 * (∑ i, pd i u x * pd i u x + (U x - ρ) * (u x * u x))) = Ex fun x => grad2 (fun x => s * f x + t * u x) x + (U x - ρ) * (s * f x + t * u x) ^ 2
      rw [← Ex_add (by fun_prop) (by fun_prop), ← Ex_add (by fun_prop) (by fun_prop)]
      --> ⊢ (Ex fun x => … + … + …) = …
      refine Ex_congr fun x => ?_
      --> x : Sp 4
      --> ⊢ s ^ 2 * (grad2 f x + (U x - ρ) * f x ^ 2) + 2 * s * t * (∑ i, pd i f x * pd i u x + (U x - ρ) * (f x * u x)) + t ^ 2 * (∑ i, pd i u x * pd i u x + (U x - ρ) * (u x * u x)) = grad2 (fun x => s * f x + t * u x) x + (U x - ρ) * (s * f x + t * u x) ^ 2
      simp only [grad2, pd_add _ ((Nice.const s).mul nf) ((Nice.const t).mul nu), pd_mul _ (.const _) nf, pd_mul _ (.const _) nu,
        pd_const, Fin.sum_univ_four]
      ring
    --> ⊢ ((s * Ex fun x => f x * φ x) + t * Ex fun x => u x * φ x) ^ 2 = (Ex fun x => (s * f x + t * u x) * φ x) ^ 2
    · simp only [← Ex_smul]; rw [← Ex_add (by fun_prop) (by fun_prop)]
      --> ⊢ (Ex fun x => s * (f x * φ x) + t * (u x * φ x)) ^ 2 = (Ex fun x => (s * f x + t * u x) * φ x) ^ 2
      congr 2; ext x; /-> x : Sp 4  ⊢ s * (f x * φ x) + t * (u x * φ x) = (s * f x + t * u x) * φ x -/ ring
  have cs' (t : ℝ) : 0 ≤ Ex (fun x => f x ^ 2) * (t * t) + 2 * Ex (fun x => f x * w x) * t + Ex (fun x => w x * w x) := by
    rw [mul_comm _ (t * t), mul_comm (2 * _) t]; simp only [← Ex_smul]
    --> ⊢ 0 ≤ ((Ex fun x => t * t * f x ^ 2) + Ex fun x => t * (2 * (f x * w x))) + Ex fun x => w x * w x
    rw [← Ex_add (by fun_prop) (by fun_prop), ← Ex_add (by fun_prop) (by fun_prop)]
    --> ⊢ 0 ≤ Ex fun x => t * t * f x ^ 2 + t * (2 * (f x * w x)) + w x * w x
    exact Ex_nonneg fun x => by nlinarith [sq_nonneg (t * f x + w x)]
  have cs := discrim_le_zero cs'
  --> cs : discrim (Ex fun x => f x ^ 2) (2 * Ex fun x => f x * w x) (Ex fun x => w x * w x) ≤ 0
  have shift : En U E f = En U ρ f + (ρ - E) * Ex fun x => f x ^ 2 := by
    rw [← Ex_smul, En, En, ← Ex_add (by fun_prop) (by fun_prop)]; /-> ⊢ (Ex fun x => grad2 f x + (U x - E) * f x ^ 2) = Ex fun x => grad2 f x + (U x - ρ) * f x ^ 2 + (ρ - E) * f x ^ 2 -/ exact Ex_congr fun x => by ring
  have nn : 0 ≤ Ex fun x => f x ^ 2 := Ex_nonneg fun x => sq_nonneg _
  rw [shift]; unfold discrim at cs
  --> cs : ((2 * Ex fun x => f x * w x) ^ 2 - (4 * Ex fun x => f x ^ 2) * Ex fun x => w x * w x) ≤ 0
  --> ⊢ 0 ≤ En U ρ f + (ρ - E) * Ex fun x => f x ^ 2
  generalize En U ρ f = a, Ex (fun x => f x * w x) = b, Ex (fun x => u x * w x) = c, Ex (fun x => f x * φ x) = p,
    Ex (fun x => u x * φ x) = q, Ex (fun x => f x ^ 2) = n, Ex (fun x => w x * w x) = v at *
  --> a b c p q n v : ℝ;  neg : c < 0;  hE : v + (ρ - E) * c ≤ 0
  --> quad : ∀ (s t : ℝ), 0 ≤ s ^ 2 * a + 2 * s * t * b + t ^ 2 * c + (s * p + t * q) ^ 2
  --> cs' : ∀ (t : ℝ), 0 ≤ n * (t * t) + 2 * b * t + v;  cs : (2 * b) ^ 2 - 4 * n * v ≤ 0
  --> shift : En U E f = a + (ρ - E) * n;  nn : 0 ≤ n  ⊢ 0 ≤ a + (ρ - E) * n
  have hq : 0 < q ^ 2 := by linarith [quad 0 1]
  have inner : a * c ≤ b ^ 2 := by
    refine le_of_mul_le_mul_left ?_ hq
    --> ⊢ q ^ 2 * (a * c) ≤ q ^ 2 * b ^ 2
    linarith [mul_nonneg (quad q (-p)) (neg_nonneg.2 neg.le), sq_nonneg (q * b - p * c)]
  by_contra! hc
  --> hc : a + (ρ - E) * n < 0  ⊢ False
  linarith [mul_pos_of_neg_of_neg hc neg, mul_nonneg nn (neg_nonneg.2 hE)]

/-! ## The pairs -/

def dU (k : ℕ) : ℝ := if k = 0 then 1 else 1 / 2
def dV (k : ℕ) : ℝ := if k = 0 then 0 else if k = 1 then √3 / 2 else -(√3 / 2)
/-- The squared distance in pair `k`. -/
def sep (k : ℕ) (x : Sp 4) : ℝ := (dU k * x 0 + dV k * x 1) ^ 2 + (dU k * x 2 + dV k * x 3) ^ 2
def rep (g a2 s : ℝ) : ℝ := g / √(s + a2) ^ 3
def pot (pairs : ℕ) (g a2 : ℝ) (x : Sp 4) : ℝ := ∑ k ∈ range pairs, rep g a2 (sep k x)

lemma sep_nonneg (k x) : 0 ≤ sep k x := by unfold sep; /-> ⊢ 0 ≤ (dU k * x 0 + dV k * x 1) ^ 2 + (dU k * x 2 + dV k * x 3) ^ 2 -/ positivity
@[fun_prop] lemma nice_sep (k) : Nice fun x => sep k x := by unfold sep; /-> ⊢ Nice fun x => (dU k * x 0 + dV k * x 1) ^ 2 + (dU k * x 2 + dV k * x 3) ^ 2 -/ fun_prop
lemma sep_mirror (k x) : sep k (mirror x) = sep k x := by simp [sep, mirror]; /-> ⊢ (-(dU k * x 0) + -(dV k * x 1)) ^ 2 = (dU k * x 0 + dV k * x 1) ^ 2 -/ ring
lemma sep_swap (k x) : sep k (swap x) = sep k x := by simp [sep, swap]; /-> ⊢ (dU k * x 2 + dV k * x 3) ^ 2 + (dU k * x 0 + dV k * x 1) ^ 2 = (dU k * x 0 + dV k * x 1) ^ 2 + (dU k * x 2 + dV k * x 3) ^ 2 -/ ring
lemma nice_rep (g : ℝ) {a2 : ℝ} (h : 0 < a2) (k) : Nice fun x => rep g a2 (sep k x) := by
  simpa [rep, div_eq_mul_inv] using
    (Nice.const g).mul ((((nice_sep k).add (.const a2)).rsqrt h fun x => by linarith [sep_nonneg k x]).pow 3)
lemma symm_pot (p : ℕ) (g : ℝ) {a2 : ℝ} (h : 0 < a2) : Symm (pot p g a2) :=
  ⟨.sum _ (nice_rep g h), by simp [pot, sep_mirror], by simp [pot, sep_swap]⟩

end Dip
end

/-! ## From relative coordinates to the molecules -/
noncomputable section
namespace Dip
open MeasureTheory Finset

abbrev Cfg (N : ℕ) := Fin N → Plane
variable {N d : ℕ}

def unit (i : Fin N) (k : Fin 2) : Cfg N := Pi.single i (EuclideanSpace.single k 1)
@[simp] lemma unit_apply (i j : Fin N) (k l : Fin 2) : unit i k j l = if j = i then if l = k then 1 else 0 else 0 := by
  by_cases h : j = i <;> simp [unit, h]
lemma norm_plane (x : Plane) : ‖x‖ ^ 2 = x 0 ^ 2 + x 1 ^ 2 := by simp [EuclideanSpace.norm_sq_eq]

lemma compact_of {X} [NormedAddCommGroup X] [NormedSpace ℝ X] {ψ F : X → ℝ} (hc : HasCompactSupport ψ)
    (h : ∀ x, ψ x = 0 → fderiv ℝ ψ x = 0 → F x = 0) : HasCompactSupport F :=
  .intro hc fun x hx => h x (image_eq_zero_of_notMem_tsupport hx) (fderiv_of_notMem_tsupport ℝ hx)

/-- A bound in some of the coordinates holds whatever the others are. -/
lemma slice {U : Sp d → ℝ} (hU : Nice U) {E : ℝ} (h : GBound U E) (v : Fin d → Cfg N) (P : Cfg N → Sp d)
    (cP : Continuous P) (hP : ∀ x z, P (x + ∑ i, z i • v i) = P x + z)
    {ψ : Cfg N → ℝ} (hψ : ContDiff ℝ (⊤ : ℕ∞) ψ) (hc : HasCompactSupport ψ) :
    0 ≤ ∫ x, ∑ i, fderiv ℝ ψ x (v i) ^ 2 + (sq2 (P x) / 4 - d / 2 + U (P x) - E) * ψ x ^ 2 := by
  obtain ⟨L, hL⟩ : ∃ L : Sp d →L[ℝ] Cfg N, ∀ z, ∑ i, z i • v i = L z :=
    ⟨∑ i, (ContinuousLinearMap.proj i).smulRight (v i), by simp⟩
  simp only [hL] at hP
  --> hP : ∀ (x : Cfg N) (z : Sp d), P (x + L z) = P x + z
  set F := fun x => ∑ i, fderiv ℝ ψ x (v i) ^ 2 + (sq2 (P x) / 4 - d / 2 + U (P x) - E) * ψ x ^ 2
  --> ⊢ 0 ≤ integral volume F
  have cF : Continuous F := by
    have := hψ.continuous_fderiv (by simp); have := hψ.continuous; have := hU.cont; have := (nice_sq2 (d := d)).cont
    --> this✝² : Continuous (fderiv ℝ ψ);  this✝¹ : Continuous ψ;  this✝ : Continuous U
    --> this : Continuous fun x => sq2 x
    fun_prop
  have kF : HasCompactSupport F := compact_of hc fun x a b => by simp [F, a, b]
  have line (x) : 0 ≤ ∫ z, F (x + L z) := by
    rw [← integral_add_left_eq_self _ (-P x)]
    --> ⊢ 0 ≤ ∫ (x_1 : Sp d), F (x + L (-P x + x_1)) ∂volume
    simp only [map_add, ← add_assoc]
    --> ⊢ 0 ≤ ∫ (x_1 : Sp d), F (x + L (-P x) + L x_1) ∂volume
    have h0 : P (x + L (-P x)) = 0 := by rw [hP]; /-> ⊢ P x + -P x = 0 -/ simp
    generalize x + L (-P x) = y at h0
    --> y : Cfg N;  h0 : P y = 0  ⊢ 0 ≤ ∫ (x : Sp d), F (y + L x) ∂volume
    have e (i z) : pd i (fun z => ψ (y + L z)) z = fderiv ℝ ψ (y + L z) (v i) := by
      have := ((hψ.differentiable (by simp) _).hasFDerivAt.comp z (L.hasFDerivAt.const_add y)).fderiv
      --> this : fderiv ℝ (ψ ∘ fun x => y + L x) z = fderiv ℝ ψ (y + L z) ∘SL L
      refine (congrArg (· (Pi.single i 1)) this).trans ?_
      --> ⊢ (fderiv ℝ ψ (y + L z) ∘SL L) (Pi.single i 1) = (fderiv ℝ ψ (y + L z)) (v i)
      simp [← hL (Pi.single i 1), Pi.single_apply]
    have := h.toL hU (fun z => ψ (y + L z)) (by fun_prop) (.intro (hc.image cP) fun z hz =>
      image_eq_zero_of_notMem_tsupport fun m => hz ⟨_, m, by simp [hP, h0]⟩)
    --> this : 0 ≤ ∫ (x : Sp d), grad2 (fun z => ψ (y + L z)) x + (sq2 x / 4 - ↑d / 2 + U x - E) * ψ (y + L x) ^ 2
    simpa only [F, grad2, e, hP, h0, zero_add] using this
  clear_value F
  let χ : ContDiffBump (0 : Sp d) := ⟨1, 2, by norm_num, by norm_num⟩
  have cχ := χ.continuous
  --> cχ : Continuous ↑χ
  have kk := IsCompact.prod kF χ.hasCompactSupport
  --> kk : IsCompact (tsupport F ×ˢ tsupport ↑χ)
  have s1 := integral_integral_swap_of_hasCompactSupport (μ := volume) (ν := volume) (f := fun x z => F (x + L z) * χ (P x))
    (by fun_prop) (.intro (kk.image (f := fun p => (p.1 - L (P p.1 - p.2), P p.1 - p.2)) (by fun_prop)) fun ⟨x, z⟩ hz => by
      --> x✝ : Cfg N × Sp d;  x : Cfg N;  z : Sp d
      --> hz : (x, z) ∉ (fun p => (p.1 - L (P p.1 - p.2), P p.1 - p.2)) '' tsupport F ×ˢ tsupport ↑χ
      --> ⊢ Function.uncurry (fun x z => F (x + L z) * ↑χ (P x)) (x, z) = 0
      by_contra! a
      --> a : Function.uncurry (fun x z => F (x + L z) * ↑χ (P x)) (x, z) ≠ 0  ⊢ False
      exact hz ⟨(x + L z, P x), ⟨subset_tsupport _ (left_ne_zero_of_mul a), subset_tsupport _ (right_ne_zero_of_mul a)⟩, by simp [hP]⟩)
  --> s1 : ∫ (x : Cfg N) (y : Sp d), F (x + L y) * ↑χ (P x) = ∫ (y : Sp d) (x : Cfg N), F (x + L y) * ↑χ (P x)
  have s2 := integral_integral_swap_of_hasCompactSupport (μ := volume) (ν := volume) (f := fun x z => F x * χ (P x - z))
    (by fun_prop) (.intro (kk.image (f := fun p => (p.1, P p.1 - p.2)) (by fun_prop)) fun ⟨x, z⟩ hz => by
      --> x✝ : Cfg N × Sp d;  x : Cfg N;  z : Sp d
      --> hz : (x, z) ∉ (fun p => (p.1, P p.1 - p.2)) '' tsupport F ×ˢ tsupport ↑χ
      --> ⊢ Function.uncurry (fun x z => F x * ↑χ (P x - z)) (x, z) = 0
      by_contra! a
      --> a : Function.uncurry (fun x z => F x * ↑χ (P x - z)) (x, z) ≠ 0  ⊢ False
      exact hz ⟨(x, P x - z), ⟨subset_tsupport _ (left_ne_zero_of_mul a), subset_tsupport _ (right_ne_zero_of_mul a)⟩, by simp⟩)
  --> s2 : ∫ (x : Cfg N) (y : Sp d), F x * ↑χ (P x - y) = ∫ (y : Sp d) (x : Cfg N), F x * ↑χ (P x - y)
  have s3 (z) : ∫ x, F (x + L z) * χ (P x) = ∫ x, F x * χ (P x - z) := by
    rw [← integral_add_right_eq_self (fun x => F x * χ (P x - z)) (L z)]; /-> ⊢ ∫ (x : Cfg N), F (x + L z) * ↑χ (P x) = ∫ (x : Cfg N), F (x + L z) * ↑χ (P (x + L z) - z) ∂volume -/ simp [hP]
  simp only [s3] at s1
  --> s1 : ∫ (x : Cfg N) (y : Sp d), F (x + L y) * ↑χ (P x) = ∫ (y : Sp d) (x : Cfg N), F x * ↑χ (P x - y)
  rw [← s2] at s1
  --> s1 : ∫ (x : Cfg N) (y : Sp d), F (x + L y) * ↑χ (P x) = ∫ (x : Cfg N) (y : Sp d), F x * ↑χ (P x - y)
  simp only [integral_const_mul, integral_sub_left_eq_self, integral_mul_const] at s1
  --> s1 : ∫ (x : Cfg N), (∫ (a : Sp d), F (x + L a)) * ↑χ (P x) = (∫ (a : Cfg N), F a) * ∫ (x : Sp d), ↑χ x
  exact nonneg_of_mul_nonneg_left (s1 ▸ integral_nonneg fun x => mul_nonneg (line x) χ.nonneg) χ.integral_pos

def trap (N : ℕ) (g a2 : ℝ) (x : Cfg N) : ℝ := (∑ i, ‖x i‖ ^ 2 / 2) + pairSum (fun r => g / √(r ^ 2 + a2) ^ 3) x

lemma kinetic_eq (ψ : Cfg N → ℝ) (x) : kinetic (fun _ => 1) ψ x = ∑ i, ∑ k, fderiv ℝ ψ x (unit i k) ^ 2 / 2 := by
  simp only [kinetic, unit, mul_one]

lemma cont_rep (g : ℝ) {a2 : ℝ} (h : 0 < a2) (i j : Fin N) : Continuous fun x : Cfg N => rep g a2 (‖x i - x j‖ ^ 2) :=
  continuous_const.div (by fun_prop) fun x => by positivity

lemma atLeast_iff {g a2 E : ℝ} (h : 0 < a2) : EnergyAtLeast N (fun _ => 1) (trap N g a2) E ↔
    ∀ ψ : Cfg N → ℝ, ContDiff ℝ (⊤ : ℕ∞) ψ → HasCompactSupport ψ → 0 ≤ ∫ x, kinetic (fun _ => 1) ψ x + (trap N g a2 x - E) * ψ x ^ 2 := by
  refine forall₃_congr fun ψ hψ hc => ?_
  --> ψ : (Fin N → Plane) → ℝ;  hψ : ContDiff ℝ (↑⊤) ψ;  hc : HasCompactSupport ψ
  --> ⊢ E * ∫ (x : Fin N → Plane), ψ x ^ 2 ≤ ∫ (x : Fin N → Plane), kinetic (fun x => 1) ψ x + trap N g a2 x * ψ x ^ 2 ↔ …
  have := hψ.continuous_fderiv (by simp); have := hψ.continuous
  --> this✝ : Continuous (fderiv ℝ ψ);  this : Continuous ψ
  have : Continuous (trap N g a2) :=
    Continuous.add (by fun_prop) (continuous_finsetSum _ fun i _ => continuous_finsetSum _ fun j _ => cont_rep g h i j)
  rw [← sub_nonneg, ← integral_const_mul, ← integral_sub]
  --> ⊢ 0 ≤ ∫ (a : Fin N → Plane), kinetic (fun x => 1) ψ a + trap N g a2 a * ψ a ^ 2 - E * ψ a ^ 2 ↔ …
  · simp only [sub_mul, add_sub_assoc]
  --> ⊢ Integrable (fun x => kinetic (fun x => 1) ψ x + trap N g a2 x * ψ x ^ 2) volume
  all_goals exact Continuous.integrable_of_hasCompactSupport (by (try unfold kinetic); fun_prop) (compact_of hc fun x a b => by simp [kinetic, a, b])

lemma sum_pairs (t : Fin N → Fin N → ℝ) (ht : ∀ i j, t i j = t j i) :
    2 * ∑ i, ∑ j ∈ Iio i, t i j = ∑ i, ∑ j, t i j - ∑ i, t i i := by
  have e : ∑ i, ∑ j ∈ Iio i, t i j = ∑ i, ∑ j, if j < i then t i j else 0 := by simp [← sum_filter, filter_gt_eq_Iio]
  rw [e, two_mul]; nth_rw 1 [sum_comm]
  --> ⊢ ((∑ y, ∑ x, if y < x then t x y else 0) + ∑ i, ∑ j, if j < i then t i j else 0) = ∑ i, ∑ j, t i j - ∑ i, t i i
  simp only [← sum_add_distrib, ← sum_sub_distrib]
  --> ⊢ ∑ x, ∑ x_1, ((if x < x_1 then t x_1 x else 0) + if x_1 < x then t x x_1 else 0) = ∑ x, (∑ j, t x j - t x x)
  refine sum_congr rfl fun i _ => ?_
  --> i : Fin N;  x✝ : i ∈ univ
  --> ⊢ ∑ x, ((if i < x then t x i else 0) + if x < i then t i x else 0) = ∑ j, t i j - t i i
  rw [← Fintype.sum_ite_eq i (t i), ← sum_sub_distrib]
  --> ⊢ ∑ x, ((if i < x then t x i else 0) + if x < i then t i x else 0) = ∑ x, (t i x - if i = x then t i x else 0)
  exact sum_congr rfl fun j _ => by have := ht i j; /-> j : Fin N;  x✝ : j ∈ univ;  this : t i j = t j i  ⊢ ((if i < j then t j i else 0) + if j < i then t i j else 0) = t i j - if i = j then t i j else 0 -/ grind

lemma triples (hN : 3 ≤ N) (t : Fin N → Fin N → ℝ) (ht : ∀ i j, t i j = t j i)
    (h : ∀ i j k, i ≠ j → i ≠ k → j ≠ k → 0 ≤ t i j + t i k + t j k) : 0 ≤ ∑ i, ∑ j ∈ Iio i, t i j := by
  let D (i j k : Fin N) : ℝ := if i ≠ j ∧ i ≠ k ∧ j ≠ k then t i j else 0
  have a : 0 ≤ ∑ i, ∑ j, ∑ k, (D i j k + D i k j + D j k i) :=
    sum_nonneg fun i _ => sum_nonneg fun j _ => sum_nonneg fun k _ => by have := h i j k; simp only [D]; /-> i : Fin N;  x✝² : i ∈ univ;  j : Fin N;  x✝¹ : j ∈ univ;  k : Fin N;  x✝ : k ∈ univ;  this : i ≠ j → i ≠ k → j ≠ k → 0 ≤ t i j + t i k + t j k  ⊢ 0 ≤ ((if i ≠ j ∧ i ≠ k ∧ j ≠ k then t i j else 0) + if i ≠ k ∧ i ≠ j ∧ k ≠ j then t i k else 0) + if j ≠ k ∧ j ≠ i ∧ k ≠ i then t j k else 0 -/ grind
  have b : ∑ i, ∑ j, ∑ k, D i k j = ∑ i, ∑ j, ∑ k, D i j k := sum_congr rfl fun _ _ => sum_comm
  have c : ∑ i, ∑ j, ∑ k, D j k i = ∑ i, ∑ j, ∑ k, D i j k := sum_comm.trans b
  have e (i j) : ∑ k, D i j k = (N - 2) * (t i j - if i = j then t i j else 0) := by
    by_cases hij : i = j
    --> hij : i = j
    · simp [D, hij]
    --> hij : ¬i = j
    · have this (k) : D i j k = t i j - (if i = k then t i j else 0) - if j = k then t i j else 0 := by simp only [D]; /-> ⊢ (if i ≠ j ∧ i ≠ k ∧ j ≠ k then t i j else 0) = … -/ grind
      simp [this, hij]; /-> ⊢ ↑N * t i j - t i j - t i j = (↑N - 2) * t i j -/ ring
  simp only [sum_add_distrib] at a
  --> a : 0 ≤ ∑ x, ∑ x_1, ∑ x_2, D x x_1 x_2 + ∑ x, ∑ x_1, ∑ x_2, D x x_2 x_1 + ∑ x, ∑ x_1, ∑ x_2, D x_1 x_2 x
  rw [b, c] at a
  --> a : 0 ≤ ∑ x, ∑ x_1, ∑ x_2, D x x_1 x_2 + ∑ i, ∑ j, ∑ k, D i j k + ∑ i, ∑ j, ∑ k, D i j k
  simp only [e, ← mul_sum, sum_sub_distrib, Fintype.sum_ite_eq, ← sum_pairs t ht] at a
  --> a : 0 ≤ (↑N - 2) * (2 * ∑ i, ∑ j < i, t i j) + (↑N - 2) * (2 * ∑ i, ∑ j < i, t i j) + (↑N - 2) * (2 * ∑ i, ∑ j < i, t i j)
  have : (3 : ℝ) ≤ N := by exact_mod_cast hN
  nlinarith

lemma lagrange (p : Fin N → ℝ) : ∑ i, ∑ j ∈ Iio i, (p i - p j) ^ 2 = N * ∑ i, p i ^ 2 - (∑ i, p i) ^ 2 := by
  have := sum_pairs (fun i j => (p i - p j) ^ 2) fun i j => by ring
  --> this : 2 * ∑ i, ∑ j < i, (p i - p j) ^ 2 = ∑ i, ∑ j, (p i - p j) ^ 2 - ∑ i, (p i - p i) ^ 2
  generalize ∑ i, ∑ j ∈ Iio i, (p i - p j) ^ 2 = s at *
  --> s : ℝ;  this : 2 * s = ∑ i, ∑ j, (p i - p j) ^ 2 - ∑ i, (p i - p i) ^ 2
  --> ⊢ s = ↑N * ∑ i, p i ^ 2 - (∑ i, p i) ^ 2
  simp only [sub_self] at this
  --> this : 2 * s = ∑ i, ∑ j, (p i - p j) ^ 2 - ∑ x, 0 ^ 2
  simp [sub_sq, sum_add_distrib, ← mul_sum, ← sum_mul] at this
  --> this : 2 * s = ↑N * ∑ x, p x ^ 2 - (2 * ∑ i, p i) * ∑ i, p i + ↑N * ∑ x, p x ^ 2
  linarith

/-- The Hamiltonian is that of the centre of mass plus a sum over all triples of molecules. -/
theorem lower_many (hN : 3 ≤ N) {g a2 E : ℝ} (ha : 0 < a2) (h : GBound (pot 3 (g * N / 3) a2) E) :
    EnergyAtLeast N (fun _ => 1) (trap N g a2) (N + (N - 1) / 2 * E) := (atLeast_iff ha).2 fun ψ hψ hc => by
  --> ⊢ 0 ≤ ∫ (x : Fin N → Plane), kinetic (fun x => 1) ψ x + (trap N g a2 x - (↑N + (↑N - 1) / 2 * E)) * ψ x ^ 2
  have := hψ.continuous_fderiv (by simp); have := hψ.continuous
  --> this✝ : Continuous (fderiv ℝ ψ);  this : Continuous ψ
  have pos : (0 : ℝ) < N := by positivity
  let p (x i k) := fderiv ℝ ψ x (unit i k)
  let t (i j : Fin N) (x : Cfg N) : ℝ := ((p x i 0 - p x j 0) ^ 2 + (p x i 1 - p x j 1) ^ 2) / 6 +
    (‖x i - x j‖ ^ 2 / 6 + rep (g * N / 3) a2 (‖x i - x j‖ ^ 2) - (2 + E) / 3) * ψ x ^ 2
  let c (x : Cfg N) : ℝ := ((∑ i, p x i 0) ^ 2 + (∑ i, p x i 1) ^ 2) / (2 * N) +
    (((∑ i, x i 0) ^ 2 + (∑ i, x i 1) ^ 2) / (2 * N) - 1) * ψ x ^ 2
  have it (i j) : Integrable (t i j) := Continuous.integrable_of_hasCompactSupport
    (.add (by fun_prop) (.mul (.sub (.add (by fun_prop) (cont_rep _ ha i j)) (by fun_prop)) (by fun_prop)))
    (compact_of hc fun x a b => by simp [t, p, a, b])
  have ic : Integrable c := Continuous.integrable_of_hasCompactSupport (by fun_prop) (compact_of hc fun x a b => by simp [c, p, a, b])
  have r3 : √3 ^ 2 = 3 := by simp
  have h1 := triples hN (fun i j => ∫ x, t i j x) (fun i j => by congr 1; ext x; simp only [t, norm_sub_rev (x i)]; /-> i j : Fin N;  x : Cfg N  ⊢ ((p x i 0 - p x j 0) ^ 2 + (p x i 1 - p x j 1) ^ 2) / 6 + (‖x j - x i‖ ^ 2 / 6 + rep (g * ↑N / 3) a2 (‖x j - x i‖ ^ 2) - (2 + E) / 3) * ψ x ^ 2 = ((p x j 0 - p x i 0) ^ 2 + (p x j 1 - p x i 1) ^ 2) / 6 + (‖x j - x i‖ ^ 2 / 6 + rep (g * ↑N / 3) a2 (‖x j - x i‖ ^ 2) - (2 + E) / 3) * ψ x ^ 2 -/ ring)
    fun i j k ij ik jk => by
      --> i j k : Fin N;  ij : i ≠ j;  ik : i ≠ k;  jk : j ≠ k
      --> ⊢ 0 ≤ ((∫ (x : Cfg N), t i j x) + ∫ (x : Cfg N), t i k x) + ∫ (x : Cfg N), t j k x
      rw [← integral_add (it _ _) (it _ _), ← integral_add ((it _ _).fun_add (it _ _)) (it _ _)]
      --> ⊢ 0 ≤ ∫ (a : Cfg N), t i j a + t i k a + t j k a
      convert slice (symm_pot _ _ ha).nice h
        ![(1 / 2 : ℝ) • (unit i 0 - unit j 0), (√3 / 6) • (unit i 0 + unit j 0 - (2 : ℝ) • unit k 0),
          (1 / 2 : ℝ) • (unit i 1 - unit j 1), (√3 / 6) • (unit i 1 + unit j 1 - (2 : ℝ) • unit k 1)]
        (fun x => ![x i 0 - x j 0, √3 / 3 * (x i 0 + x j 0 - 2 * x k 0), x i 1 - x j 1, √3 / 3 * (x i 1 + x j 1 - 2 * x k 1)])
        (by fun_prop) (fun x z => by
          --> x : Cfg N;  z : Sp 4  ⊢ (long)
          ext l; fin_cases l <;> simp [Fin.sum_univ_four, ij, ik, jk, ij.symm, ik.symm, jk.symm] <;> grind) hψ hc using 3 with x
      --> x : Cfg N  ⊢ (long)
      generalize hz : ![x i 0 - x j 0, _, _, _] = z
      --> z : Fin (Nat.succ 0).succ.succ.succ → (fun x => ℝ) 0
      --> hz : ![(x i).ofLp 0 - (x j).ofLp 0, √3 / 3 * ((x i).ofLp 0 + (x j).ofLp 0 - 2 * (x k).ofLp 0), (x i).ofLp 1 - (x j).ofLp 1, √3 / 3 * ((x i).ofLp 1 + (x j).ofLp 1 - 2 * (x k).ofLp 1)] = z
      --> ⊢ t i j x + t i k x + t j k x = ∑ i_1, (fderiv ℝ ψ x) (![(1 / 2) • (unit i 0 - unit j 0), (√3 / 6) • (unit i 0 + unit j 0 - 2 • unit k 0), (1 / 2) • (unit i 1 - unit j 1), (√3 / 6) • (unit i 1 + unit j 1 - 2 • unit k 1)] i_1) ^ 2 + (sq2 z / 4 - ↑4 / 2 + pot 3 (g * ↑N / 3) a2 z - E) * ψ x ^ 2
      obtain ⟨s0, s1, s2, s3⟩ : sep 0 z = ‖x i - x j‖ ^ 2 ∧ sep 1 z = ‖x i - x k‖ ^ 2 ∧ sep 2 z = ‖x j - x k‖ ^ 2 ∧
          sq2 z = 2 / 3 * (‖x i - x j‖ ^ 2 + ‖x i - x k‖ ^ 2 + ‖x j - x k‖ ^ 2) := by
        subst hz
        refine ⟨?_, ?_, ?_, ?_⟩ <;> simp [sep, dU, dV, norm_plane, sq2, Fin.sum_univ_four] <;> grind
      simp [pot, sum_range_succ, s0, s1, s2, s3, Fin.sum_univ_four, t, p, mul_pow, div_pow]
      ring
  --> h1 : 0 ≤ ∑ i, ∑ j < i, ∫ (x : Cfg N), t i j x
  have h2 : 0 ≤ ∫ x, c x := by
    obtain ⟨r, r0, hr⟩ : ∃ r : ℝ, 0 < r ∧ r ^ 2 = 2 / N := ⟨√(2 / N), by positivity, Real.sq_sqrt (by positivity)⟩
    convert slice (d := 2) (.const 0) (E := 0) (fun f _ => Ex_nonneg fun x => by simp [grad2]; /-> f : Sp 2 → ℝ;  x✝ : Nice f;  x : Sp 2  ⊢ 0 ≤ pd 0 f x ^ 2 + pd 1 f x ^ 2 -/ positivity)
      (fun k => (r * N)⁻¹ • ∑ i, unit i k) (fun x k => r * ∑ i, x i k) (by fun_prop)
      (fun x z => by ext l; fin_cases l <;> simp [sum_add_distrib] <;> field_simp) hψ hc using 3 with x
    --> x : Cfg N
    --> ⊢ c x = ∑ i, (fderiv ℝ ψ x) ((r * ↑N)⁻¹ • ∑ i_1, unit i_1 i) ^ 2 + ((sq2 fun k => r * ∑ i, (x i).ofLp k) / 4 - ↑2 / 2 + 0 - 0) * ψ x ^ 2
    simp [c, p, sq2, mul_pow, hr]; field_simp; /-> ⊢ ((∑ x_1, (fderiv ℝ ψ x) (unit x_1 0)) ^ 2 + (∑ x_1, (fderiv ℝ ψ x) (unit x_1 1)) ^ 2 + ((∑ x_1, (x x_1).ofLp 0) ^ 2 + (∑ x_1, (x x_1).ofLp 1) ^ 2 - 2 * ↑N) * ψ x ^ 2) * 4 = ((∑ x_1, (fderiv ℝ ψ x) (unit x_1 0)) ^ 2 + (∑ x_1, (fderiv ℝ ψ x) (unit x_1 1)) ^ 2) * 4 + 2 * ψ x ^ 2 * (2 * ((∑ x_1, (x x_1).ofLp 0) ^ 2 + (∑ x_1, (x x_1).ofLp 1) ^ 2) - ↑N * 4) -/ ring
  have is (i) := integrable_finsetSum (Iio i) fun j _ => it i j
  --> is : ∀ (i : Fin N), Integrable (fun a => ∑ i_1 < i, t i i_1 a) volume
  refine (add_nonneg h2 (mul_nonneg (show (0 : ℝ) ≤ 3 / N by positivity) h1)).trans_eq ?_
  --> ⊢ (∫ (x : Cfg N), c x) + 3 / ↑N * ∑ i, ∑ j < i, ∫ (x : Cfg N), t i j x = …
  simp only [← fun i => integral_finsetSum (Iio i) fun j _ => it i j]
  --> ⊢ (∫ (x : Cfg N), c x) + 3 / ↑N * ∑ x, ∫ (a : Cfg N), ∑ i < x, t x i a = …
  rw [← integral_finsetSum _ fun i _ => is i, ← integral_const_mul, ← integral_add ic ((integrable_finsetSum _ fun i _ => is i).const_mul _)]
  --> ⊢ ∫ (a : Cfg N), c a + 3 / ↑N * ∑ i, ∑ i_1 < i, t i i_1 a = …
  congr 1; ext x
  --> x : Cfg N  ⊢ c x + 3 / ↑N * ∑ i, ∑ i_1 < i, t i i_1 x = …
  have cnt := sum_pairs (N := N) (fun _ _ => 2 + E) fun _ _ => rfl
  --> cnt : 2 * ∑ i, ∑ j < i, (2 + E) = ∑ i, ∑ j, (2 + E) - ∑ i, (2 + E)
  have cnt : ∑ i : Fin N, ∑ _j ∈ Iio i, (2 + E) = N * (N - 1) / 2 * (2 + E) := by
    generalize ∑ i : Fin N, ∑ _j ∈ Iio i, (2 + E) = s at *
    --> s : ℝ;  cnt : 2 * s = ∑ i, ∑ j, (2 + E) - ∑ i, (2 + E)  ⊢ s = ↑N * (↑N - 1) / 2 * (2 + E)
    simp at cnt; /-> cnt : 2 * s = ↑N * (↑N * 2) + ↑N * (↑N * E) - (↑N * 2 + ↑N * E) -/ linarith
  have e (s) : rep (g * N / 3) a2 s = N / 3 * (g / √(s + a2) ^ 3) := by unfold rep; /-> ⊢ g * ↑N / 3 / √(s + a2) ^ 3 = ↑N / 3 * (g / √(s + a2) ^ 3) -/ ring
  generalize hE : 2 + E = E' at cnt
  --> E' : ℝ;  hE : 2 + E = E';  cnt : ∑ i, ∑ _j < i, E' = ↑N * (↑N - 1) / 2 * E'
  simp only [t, c, hE, e, kinetic_eq, trap, pairSum, Fin.sum_univ_two, norm_plane, PiLp.sub_apply, sum_add_distrib, sum_sub_distrib,
    ← sum_div, ← sum_mul, ← mul_sum, lagrange, cnt, p]
  subst hE; field_simp; /-> cnt : ∑ i, ∑ _j < i, (2 + E) = ↑N * (↑N - 1) / 2 * (2 + E)  ⊢ (long) -/ ring

theorem lower_two {g a2 E : ℝ} (ha : 0 < a2) (h : GBound (pot 1 g a2) E) :
    EnergyAtLeast 2 (fun _ => 1) (trap 2 g a2) (2 + E) := (atLeast_iff ha).2 fun ψ hψ hc => by
  --> ⊢ 0 ≤ ∫ (x : Fin 2 → Plane), kinetic (fun x => 1) ψ x + (trap 2 g a2 x - (2 + E)) * ψ x ^ 2
  convert slice (symm_pot _ _ ha).nice h
    ![(1 / 2 : ℝ) • (unit 1 0 - unit 0 0), (1 / 2 : ℝ) • (unit 1 0 + unit 0 0), (1 / 2 : ℝ) • (unit 1 1 - unit 0 1), (1 / 2 : ℝ) • (unit 1 1 + unit 0 1)]
    (fun x => ![x 1 0 - x 0 0, x 1 0 + x 0 0, x 1 1 - x 0 1, x 1 1 + x 0 1]) (by fun_prop)
    (fun x z => by ext l; fin_cases l <;> simp [Fin.sum_univ_four] <;> ring) hψ hc using 3 with x
  --> x : Fin 2 → Plane  ⊢ (long)
  simp [kinetic_eq, trap, pairSum, pot, rep, sep, dU, dV, sq2, Fin.sum_univ_four, norm_plane,
    show Iio (1 : Fin 2) = {0} from rfl, show Iio (0 : Fin 2) = ∅ from rfl]
  ring

/-- A trial function in relative coordinates, times one for the centre of mass. -/
lemma upper_of {e : ℕ} {U : Sp d → ℝ} (hU : Nice U) {g a2 E B : ℝ} (ha : 0 < a2) (h : ¬GBound U E) (hB : N + E < B)
    (dim : d + e = 2 * N) (T : Cfg N → Sp d × Sp e) (hT : IsLinearMap ℝ T)
    (hk : ∀ (a : Sp d) (b : Sp e), ∑ i, ∑ k, (∑ l, (T (unit i k)).1 l * a l + ∑ l, (T (unit i k)).2 l * b l) ^ 2 / 2 = sq2 a + sq2 b)
    (hs : ∀ x, ∑ i, ‖x i‖ ^ 2 / 2 = sq2 (T x).1 / 4 + sq2 (T x).2 / 4)
    (hv : ∀ x, pairSum (fun r => g / √(r ^ 2 + a2) ^ 3) x = U (T x).1) :
    ¬EnergyAtLeast N (fun _ => 1) (trap N g a2) B := by
  have h1 := mt (LBound.toG hU) h
  --> h1 : ¬LBound U E
  have h2 : ¬LBound (d := e) (fun _ => 0) (B - N - E) := fun h => by
    --> h : LBound (fun x => 0) (B - ↑N - E)  ⊢ False
    have := h.toG (.const 0) _ (.const 1)
    --> this : 0 ≤ En (fun x => 0) (B - ↑N - E) fun x => 1
    simp [En, grad2, pd_const, Ex_const] at this; /-> this : B ≤ E + ↑N -/ linarith
  simp only [LBound, not_forall, not_le] at h1 h2
  --> h1 : ∃ x, ∃ (_ : ContDiff ℝ (↑⊤) x) (_ : HasCompactSupport x), ∫ (x_1 : Sp d), grad2 x x_1 + (sq2 x_1 / 4 - ↑d / 2 + U x_1 - E) * x x_1 ^ 2 < 0
  --> h2 : ∃ x, ∃ (_ : ContDiff ℝ (↑⊤) x) (_ : HasCompactSupport x), ∫ (x_1 : Sp e), grad2 x x_1 + (sq2 x_1 / 4 - ↑e / 2 + 0 - (B - ↑N - E)) * x x_1 ^ 2 < 0
  obtain ⟨φ, sφ, kφ, h1⟩ := h1
  --> φ : Sp d → ℝ;  sφ : ContDiff ℝ (↑⊤) φ;  kφ : HasCompactSupport φ
  --> h1 : ∫ (x : Sp d), grad2 φ x + (sq2 x / 4 - ↑d / 2 + U x - E) * φ x ^ 2 < 0
  obtain ⟨χ, sχ, kχ, h2⟩ := h2
  --> χ : Sp e → ℝ;  sχ : ContDiff ℝ (↑⊤) χ;  kχ : HasCompactSupport χ
  --> h2 : ∫ (x : Sp e), grad2 χ x + (sq2 x / 4 - ↑e / 2 + 0 - (B - ↑N - E)) * χ x ^ 2 < 0
  have inj : Function.Injective (hT.mk' T) := (injective_iff_map_eq_zero _).2 fun x hx => by
    --> x : Cfg N;  hx : (IsLinearMap.mk' T hT) x = 0  ⊢ x = 0
    have := hs x
    --> this : ∑ i, ‖x i‖ ^ 2 / 2 = sq2 (T x).1 / 4 + sq2 (T x).2 / 4
    rw [show T x = 0 from hx] at this
    --> this : ∑ i, ‖x i‖ ^ 2 / 2 = sq2 0.1 / 4 + sq2 0.2 / 4
    have := (sum_eq_zero_iff_of_nonneg fun i _ => by positivity).1 (this.trans (by simp [sq2]))
    --> this : ∀ i ∈ univ, ‖x i‖ ^ 2 / 2 = 0
    funext i; /-> i : Fin N  ⊢ x i = 0 i -/ simpa using this i
  obtain ⟨T, rfl⟩ : ∃ A : Cfg N ≃L[ℝ] Sp d × Sp e, T = A :=
    ⟨(LinearMap.linearEquivOfInjective _ inj (by simp [Module.finrank_pi_fintype]; omega)).toContinuousLinearEquiv, rfl⟩
  have aux {d : ℕ} {φ W : Sp d → ℝ} (s : ContDiff ℝ (⊤ : ℕ∞) φ) (k : HasCompactSupport φ) (h : ∫ x, grad2 φ x + W x * φ x ^ 2 < 0)
      (hW : Nice W) : (Integrable fun x => grad2 φ x + W x * φ x ^ 2) ∧ (Integrable fun x => φ x ^ 2) ∧ 0 < ∫ x, φ x ^ 2 := by
    have n : Nice φ := .bump s k
    have k2 : HasCompactSupport fun x => φ x ^ 2 := compact_of k fun x a _ => by simp [a]
    refine ⟨(Nice.cont (by fun_prop)).integrable_of_hasCompactSupport (compact_of k fun x a b => by simp [grad2, pd, a, b]),
      (n.pow 2).cont.integrable_of_hasCompactSupport k2, ?_⟩
    --> ⊢ 0 < ∫ (x : Sp d), φ x ^ 2
    obtain ⟨x, hx⟩ : ∃ x, φ x ≠ 0 := by
      by_contra! z; obtain rfl := funext z; /-> φ : Sp d✝ → ℝ;  sφ : ContDiff ℝ (↑⊤) φ;  kφ : HasCompactSupport φ;  h1 : ∫ (x : Sp d✝), grad2 φ x + (sq2 x / 4 - ↑d✝ / 2 + U x - E) * φ x ^ 2 < 0;  s : ContDiff ℝ ↑⊤ fun x => 0;  k : HasCompactSupport fun x => 0;  h : ∫ (x : Sp d), grad2 (fun x => 0) x + W x * (fun x => 0) x ^ 2 < 0;  n : Nice fun x => 0;  k2 : HasCompactSupport fun x => (fun x => 0) x ^ 2;  z : ∀ (x : Sp d), (fun x => 0) x = 0  ⊢ False -/ simp [grad2, pd_const] at h
    exact (n.pow 2).cont.integral_pos_of_hasCompactSupport_nonneg_nonzero k2 (fun _ => sq_nonneg _) (pow_ne_zero 2 hx)
  obtain ⟨i1, i2, p1⟩ := aux sφ kφ h1 (by fun_prop)
  --> i1 : Integrable (fun x => grad2 φ x + (sq2 x / 4 - ↑d / 2 + U x - E) * φ x ^ 2) volume
  --> i2 : Integrable (fun x => φ x ^ 2) volume;  p1 : 0 < ∫ (x : Sp d), φ x ^ 2
  obtain ⟨i3, i4, p2⟩ := aux sχ kχ h2 (by fun_prop)
  --> i3 : Integrable (fun x => grad2 χ x + (sq2 x / 4 - ↑e / 2 + 0 - (B - ↑N - E)) * χ x ^ 2) volume
  --> i4 : Integrable (fun x => χ x ^ 2) volume;  p2 : 0 < ∫ (x : Sp e), χ x ^ 2
  have neg := add_neg (mul_neg_of_neg_of_pos h1 p2) (mul_neg_of_pos_of_neg p1 h2)
  --> neg : ((∫ (x : Sp d), grad2 φ x + (sq2 x / 4 - ↑d / 2 + U x - E) * φ x ^ 2) * ∫ (x : Sp e), χ x ^ 2) + (∫ (x : Sp d), φ x ^ 2) * ∫ (x : Sp e), grad2 χ x + (sq2 x / 4 - ↑e / 2 + 0 - (B - ↑N - E)) * χ x ^ 2 < 0
  rw [← integral_prod_mul, ← integral_prod_mul, ← integral_add (i1.mul_prod i4) (i2.mul_prod i3)] at neg
  --> neg : ∫ (a : Sp d × Sp e), (grad2 φ a.1 + (sq2 a.1 / 4 - ↑d / 2 + U a.1 - E) * φ a.1 ^ 2) * χ a.2 ^ 2 + φ a.1 ^ 2 * (grad2 χ a.2 + (sq2 a.2 / 4 - ↑e / 2 + 0 - (B - ↑N - E)) * χ a.2 ^ 2) ∂volume.prod volume < 0
  have := Measure.prod.instIsAddHaarMeasure (volume : Measure (Sp d)) (volume : Measure (Sp e))
  --> this : (volume.prod volume).IsAddHaarMeasure
  have : (volume : Measure (Cfg N)).IsAddHaarMeasure := Measure.pi.isAddHaarMeasure _
  have := T.isAddHaarMeasure_map volume
  --> this : (Measure.map (⇑T) volume).IsAddHaarMeasure
  have neg := smul_neg_of_pos_of_neg (Measure.addHaarScalarFactor_pos_of_isAddHaarMeasure (volume.map T) (volume.prod volume)) neg
  --> neg : (Measure.map (⇑T) volume).addHaarScalarFactor (volume.prod volume) • … < 0
  rw [← integral_smul_nnreal_measure, ← Measure.isAddLeftInvariant_eq_smul,
    MeasurableEmbedding.integral_map (f := T) T.toHomeomorph.measurableEmbedding] at neg
  --> neg : ∫ (x : Cfg N), (grad2 φ (T x).1 + (sq2 (T x).1 / 4 - ↑d / 2 + U (T x).1 - E) * φ (T x).1 ^ 2) * χ (T x).2 ^ 2 + φ (T x).1 ^ 2 * (grad2 χ (T x).2 + (sq2 (T x).2 / 4 - ↑e / 2 + 0 - (B - ↑N - E)) * χ (T x).2 ^ 2) ∂volume < 0
  rw [atLeast_iff ha]
  --> ⊢ ¬∀ (ψ : Cfg N → ℝ), ContDiff ℝ (↑⊤) ψ → HasCompactSupport ψ → 0 ≤ ∫ (x : Fin N → Plane), kinetic (fun x => 1) ψ x + (trap N g a2 x - B) * ψ x ^ 2
  refine fun H => neg.not_ge ?_
  --> H : ∀ (ψ : Cfg N → ℝ), ContDiff ℝ (↑⊤) ψ → HasCompactSupport ψ → 0 ≤ ∫ (x : Fin N → Plane), kinetic (fun x => 1) ψ x + (trap N g a2 x - B) * ψ x ^ 2
  --> ⊢ 0 ≤ ∫ (x : Cfg N), (grad2 φ (T x).1 + (sq2 (T x).1 / 4 - ↑d / 2 + U (T x).1 - E) * φ (T x).1 ^ 2) * χ (T x).2 ^ 2 + φ (T x).1 ^ 2 * (grad2 χ (T x).2 + (sq2 (T x).2 / 4 - ↑e / 2 + 0 - (B - ↑N - E)) * χ (T x).2 ^ 2) ∂volume
  have kk : HasCompactSupport fun z : Sp d × Sp e => φ z.1 * χ z.2 := .intro (IsCompact.prod kφ kχ) fun z hz => by
    --> z : Sp d × Sp e;  hz : z ∉ tsupport φ ×ˢ tsupport χ  ⊢ φ z.1 * χ z.2 = 0
    by_contra! a
    --> a : φ z.1 * χ z.2 ≠ 0  ⊢ False
    exact hz ⟨subset_tsupport _ (left_ne_zero_of_mul a), subset_tsupport _ (right_ne_zero_of_mul a)⟩
  refine (H (fun x => φ (T x).1 * χ (T x).2) (by fun_prop) (kk.comp_homeomorph T.toHomeomorph)).trans_eq (congrArg _ (funext fun x => ?_))
  --> x : Fin N → Plane
  --> ⊢ kinetic (fun x => 1) (fun x => φ (T x).1 * χ (T x).2) x + (trap N g a2 x - B) * (φ (T x).1 * χ (T x).2) ^ 2 = …
  have lin {d : ℕ} (φ : Sp d → ℝ) (y v : Sp d) : fderiv ℝ φ y v = ∑ l, v l * pd l φ y := by
    conv_lhs => rw [pi_eq_sum_univ' v]
    --> ⊢ (fderiv ℝ φ y) (∑ i, v i • Pi.single i 1) = ∑ l, v l * pd l φ y
    simp [pd]
  have der (v) : fderiv ℝ (fun x => φ (T x).1 * χ (T x).2) x v =
      ∑ l, (T v).1 l * (χ (T x).2 * pd l φ (T x).1) + ∑ l, (T v).2 l * (φ (T x).1 * pd l χ (T x).2) := by
    refine (congrArg (· v) (((sφ.differentiable (by simp) _).hasFDerivAt.comp x T.hasFDerivAt.fst).fun_mul
      ((sχ.differentiable (by simp) _).hasFDerivAt.comp x T.hasFDerivAt.snd)).fderiv).trans ?_
    --> ⊢ ((φ ∘ fun x => (T x).1) x • fderiv ℝ χ (T x).2 ∘SL ContinuousLinearMap.snd ℝ (Sp d) (Sp e) ∘SL ↑T + (χ ∘ fun x => (T x).2) x • fderiv ℝ φ (T x).1 ∘SL ContinuousLinearMap.fst ℝ (Sp d) (Sp e) ∘SL ↑T) v = …
    change φ _ * fderiv ℝ χ _ (T v).2 + χ _ * fderiv ℝ φ _ (T v).1 = _
    --> ⊢ φ ((fun x => (T x).1) x) * (fderiv ℝ χ (T x).2) (T v).2 + χ ((fun x => (T x).2) x) * (fderiv ℝ φ (T x).1) (T v).1 = …
    rw [lin, lin, add_comm]; /-> ⊢ χ ((fun x => (T x).2) x) * ∑ l, (T v).1 l * pd l φ (T x).1 + φ ((fun x => (T x).1) x) * ∑ l, (T v).2 l * pd l χ (T x).2 = … -/ simp only [mul_sum, mul_left_comm (φ _), mul_left_comm (χ _)]
  have dim : (N : ℝ) = (d + e) / 2 := by rw [← Nat.cast_add, dim]; /-> ⊢ ↑N = ↑(2 * N) / 2 -/ simp
  simp only [kinetic_eq, der, hk, trap, hs, hv]
  --> ⊢ ((sq2 fun l => χ (T x).2 * pd l φ (T x).1) + sq2 fun l => φ (T x).1 * pd l χ (T x).2) + (sq2 (T x).1 / 4 + sq2 (T x).2 / 4 + U (T x).1 - B) * (φ (T x).1 * χ (T x).2) ^ 2 = …
  simp only [sq2, grad2, mul_pow, ← mul_sum, dim]; ring

theorem upper_three {g a2 E B : ℝ} (ha : 0 < a2) (h : ¬GBound (pot 3 g a2) E) (hB : 3 + E < B) :
    ¬EnergyAtLeast 3 (fun _ => 1) (trap 3 g a2) B := by
  have r3 : √3 ^ 2 = 3 := by simp
  obtain ⟨r, hr⟩ : ∃ r : ℝ, r ^ 2 = 2 / 3 := ⟨√(2 / 3), Real.sq_sqrt (by positivity)⟩
  refine upper_of (e := 2) (symm_pot _ _ ha).nice ha h (by simpa) rfl
    (fun x => (![x 2 0 - x 1 0, √3 / 3 * (x 2 0 + x 1 0 - 2 * x 0 0), x 2 1 - x 1 1, √3 / 3 * (x 2 1 + x 1 1 - 2 * x 0 1)],
      ![r * (x 0 0 + x 1 0 + x 2 0), r * (x 0 1 + x 1 1 + x 2 1)])) ⟨fun x y => ?_, fun c x => ?_⟩ (fun a b => ?_) (fun x => ?_) fun x => ?_
  --> x y : Cfg 3  ⊢ (long)
  iterate 2 ext l <;> fin_cases l <;> simp <;> ring
  --> a : Sp 4;  b : Sp 2  ⊢ (long)
  iterate 2 simp [sq2, Fin.sum_univ_three, Fin.sum_univ_four, norm_plane]; grind
  --> x : Fin 3 → Plane
  --> ⊢ pairSum (fun r => g / √(r ^ 2 + a2) ^ 3) x = pot 3 g a2 (![(x 2).ofLp 0 - (x 1).ofLp 0, √3 / 3 * ((x 2).ofLp 0 + (x 1).ofLp 0 - 2 * (x 0).ofLp 0), (x 2).ofLp 1 - (x 1).ofLp 1, √3 / 3 * ((x 2).ofLp 1 + (x 1).ofLp 1 - 2 * (x 0).ofLp 1)], ![r * ((x 0).ofLp 0 + (x 1).ofLp 0 + (x 2).ofLp 0), r * ((x 0).ofLp 1 + (x 1).ofLp 1 + (x 2).ofLp 1)]).1
  dsimp only
  --> ⊢ … = pot 3 g a2 …
  generalize hz : ![x 2 0 - x 1 0, _, _, _] = z
  --> z : Fin (Nat.succ 0).succ.succ.succ → (fun x => ℝ) 0
  --> hz : ![(x 2).ofLp 0 - (x 1).ofLp 0, √3 / 3 * ((x 2).ofLp 0 + (x 1).ofLp 0 - 2 * (x 0).ofLp 0), (x 2).ofLp 1 - (x 1).ofLp 1, √3 / 3 * ((x 2).ofLp 1 + (x 1).ofLp 1 - 2 * (x 0).ofLp 1)] = z
  --> ⊢ pairSum (fun r => g / √(r ^ 2 + a2) ^ 3) x = pot 3 g a2 z
  obtain ⟨s0, s1, s2⟩ : sep 0 z = ‖x 2 - x 1‖ ^ 2 ∧ sep 1 z = ‖x 2 - x 0‖ ^ 2 ∧ sep 2 z = ‖x 1 - x 0‖ ^ 2 := by
    subst hz
    refine ⟨?_, ?_, ?_⟩ <;> simp [sep, dU, dV, norm_plane] <;> grind
  simp [pot, sum_range_succ, s0, s1, s2, rep, pairSum, Fin.sum_univ_three, show Iio (2 : Fin 3) = {0, 1} from rfl,
    show Iio (1 : Fin 3) = {0} from rfl, show Iio (0 : Fin 3) = ∅ from rfl]
  --> ⊢ g / √(‖x 1 - x 0‖ ^ 2 + a2) ^ 3 + (g / √(‖x 2 - x 0‖ ^ 2 + a2) ^ 3 + g / √(‖x 2 - x 1‖ ^ 2 + a2) ^ 3) = g / √(‖x 2 - x 1‖ ^ 2 + a2) ^ 3 + g / √(‖x 2 - x 0‖ ^ 2 + a2) ^ 3 + g / √(‖x 1 - x 0‖ ^ 2 + a2) ^ 3
  ring

theorem upper_two {g a2 E B : ℝ} (ha : 0 < a2) (h : ¬GBound (pot 1 g a2) E) (hB : 2 + E < B) :
    ¬EnergyAtLeast 2 (fun _ => 1) (trap 2 g a2) B := by
  refine upper_of (e := 0) (symm_pot _ _ ha).nice ha h (by simpa) rfl
    (fun x => (![x 1 0 - x 0 0, x 1 0 + x 0 0, x 1 1 - x 0 1, x 1 1 + x 0 1], ![]))
    ⟨fun x y => ?_, fun c x => ?_⟩ (fun a b => ?_) (fun x => ?_) fun x => ?_
  --> x y : Cfg 2  ⊢ (long)
  iterate 2 ext l <;> fin_cases l <;> simp <;> ring
  --> a : Sp 4;  b : Sp 0  ⊢ (long)
  iterate 2 simp [sq2, Fin.sum_univ_four, norm_plane]; ring
  --> x : Fin 2 → Plane
  --> ⊢ pairSum (fun r => g / √(r ^ 2 + a2) ^ 3) x = pot 1 g a2 (![(x 1).ofLp 0 - (x 0).ofLp 0, (x 1).ofLp 0 + (x 0).ofLp 0, (x 1).ofLp 1 - (x 0).ofLp 1, (x 1).ofLp 1 + (x 0).ofLp 1], ![]).1
  simp [pairSum, pot, rep, sep, dU, dV, norm_plane, show Iio (1 : Fin 2) = {0} from rfl, show Iio (0 : Fin 2) = ∅ from rfl]

end Dip
end

/-! ## The intermediate Hamiltonian of Bazley and Fox -/
noncomputable section
namespace Dip
open MeasureTheory Finset Numerics

lemma moment_eq (l i j : ℕ) : moment l i j = mom l i j := by
  induction l generalizing i with
  --> ⊢ moment 0 i j = mom 0 i j
  | zero => rw [moment, mom_zero]; /-> ⊢ (if 0 = 0 then if i = j then 1 else 0 else √(↑i + 1) * moment (0 - 1) (i + 1) j + √↑i * moment (0 - 1) (i - 1) j) = if i = j then 1 else 0 -/ simp
  --> ih : ∀ (i : ℕ), moment l i j = mom l i j  ⊢ moment (l + 1) i j = mom (l + 1) i j
  | succ l ih => rw [moment, mom_succ]; /-> ⊢ (if l + 1 = 0 then if i = j then 1 else 0 else √(↑i + 1) * moment (l + 1 - 1) (i + 1) j + √↑i * moment (l + 1 - 1) (i - 1) j) = √(↑i + 1) * mom l (i + 1) j + √↑i * mom l (i - 1) j -/ simp [ih]

lemma he_neg (n : ℕ) (t : ℝ) : he n (-t) = (-1) ^ n * he n t := by
  induction n using Nat.twoStepInduction with
  --> a : he n (-t) = (-1) ^ n * he n t;  b : he (n + 1) (-t) = (-1) ^ (n + 1) * he (n + 1) t
  --> ⊢ he (n + 2) (-t) = (-1) ^ (n + 2) * he (n + 2) t
  | more n a b => simp only [he, a, b]; /-> ⊢ (-t * ((-1) ^ (n + 1) * he (n + 1) t) - √(↑n + 1) * ((-1) ^ n * he n t)) / √(↑n + 1 + 1) = (-1) ^ (n + 2) * ((t * he (n + 1) t - √(↑n + 1) * he n t) / √(↑n + 1 + 1)) -/ ring
  | _ => simp [he]

lemma Symm.co_swap {f} (hf : Symm f) (n : Fin 4 → ℕ) : co f n = co f ![n 2, n 3, n 0, n 1] := by
  rw [co, ← flip_swap.ex]
  --> ⊢ (Ex fun x => f (swap x) * He n (swap x)) = co f ![n 2, n 3, n 0, n 1]
  exact Ex_congr fun x => by rw [hf.swp]; congr 1; simp [He, Fin.prod_univ_four, swap]; /-> x : Sp 4  ⊢ he (n 0) (x 2) * he (n 1) (x 3) * he (n 2) (x 0) * he (n 3) (x 1) = he (n 2) (x 0) * he (n 3) (x 1) * he (n 0) (x 2) * he (n 1) (x 3) -/ ring

lemma Symm.co_odd {f} (hf : Symm f) (n : Fin 4 → ℕ) (h : (n 0 + n 1) % 2 = 1) : co f n = 0 := by
  have : co f n = (-1) ^ (n 0 + n 1) * co f n := by
    rw [co, ← Ex_smul, ← flip_mirror.ex]
    --> ⊢ (Ex fun x => f (mirror x) * He n (mirror x)) = Ex fun x => (-1) ^ (n 0 + n 1) * (f x * He n x)
    exact Ex_congr fun x => by rw [hf.mir]; simp [He, Fin.prod_univ_four, mirror, he_neg]; /-> x : Sp 4  ⊢ f x * ((-1) ^ n 0 * he (n 0) (x 0) * ((-1) ^ n 1 * he (n 1) (x 1)) * he (n 2) (x 2) * he (n 3) (x 3)) = (-1) ^ (n 0 + n 1) * (f x * (he (n 0) (x 0) * he (n 1) (x 1) * he (n 2) (x 2) * he (n 3) (x 3))) -/ ring
  rw [(Nat.odd_iff.2 h).neg_one_pow] at this; /-> this : co f n = -1 * co f n -/ linarith

def state (a : ℕ) : Fin 4 → ℕ := ![quanta a 0, quanta a 1, quanta a 2, quanta a 3]

/-- A polynomial above the inverse of the repulsion. -/
def invV (s : ℝ) : ℝ := (s + a2) * (s + a2 + touch ^ 2) / (2 * touch)

lemma inverseV_eq (k a b : ℕ) : inverseV k a b = Ex fun x => invV (sep k x) * He (state a) x * He (state b) x := by
  have e (x) : invV (sep k x) * He (state a) x * He (state b) x = ∑ e ∈ range 3, ∑ f ∈ range (3 - e), major e f *
      ((dU k * x 0 + dV k * x 1) ^ (2 * e) * (dU k * x 2 + dV k * x 3) ^ (2 * f) * (He (state a) x * He (state b) x)) := by
    simp [sum_range_succ, major, invV, sep]; ring
  rw [Ex_congr e, Ex_sum _ (by fun_prop)]
  --> ⊢ inverseV k a b = ∑ i ∈ range 3, Ex fun x => ∑ f ∈ range (3 - i), major i f * ((dU k * x 0 + dV k * x 1) ^ (2 * i) * (dU k * x 2 + dV k * x 3) ^ (2 * f) * (He (state a) x * He (state b) x))
  refine sum_congr rfl fun e _ => ?_
  --> e : ℕ;  x✝ : e ∈ range 3
  --> ⊢ ∑ f ∈ range (3 - e), major e f * (axis k (quanta a 0) (quanta a 1) (quanta b 0) (quanta b 1) e * axis k (quanta a 2) (quanta a 3) (quanta b 2) (quanta b 3) f) = Ex fun x => ∑ f ∈ range (3 - e), major e f * ((dU k * x 0 + dV k * x 1) ^ (2 * e) * (dU k * x 2 + dV k * x 3) ^ (2 * f) * (He (state a) x * He (state b) x))
  rw [Ex_sum _ (by fun_prop)]
  --> ⊢ … = ∑ i ∈ range (3 - e), Ex fun x => major e i * ((dU k * x 0 + dV k * x 1) ^ (2 * e) * (dU k * x 2 + dV k * x 3) ^ (2 * i) * (He (state a) x * He (state b) x))
  refine sum_congr rfl fun f _ => ?_
  --> f : ℕ;  x✝ : f ∈ range (3 - e)
  --> ⊢ … = Ex fun x => major e f * ((dU k * x 0 + dV k * x 1) ^ (2 * e) * (dU k * x 2 + dV k * x 3) ^ (2 * f) * (He (state a) x * He (state b) x))
  rw [Ex_smul]; congr 1
  --> ⊢ … * … = Ex fun x => … * (He (state a) x * He (state b) x)
  simp only [axis, add_pow, sum_mul_sum]; simp only [sum_mul]
  rw [Ex_sum _ (by fun_prop)]
  refine sum_congr rfl fun l _ => ?_
  --> l : ℕ;  x✝ : l ∈ range (2 * e + 1)  ⊢ (long)
  rw [Ex_sum _ (by fun_prop)]
  refine sum_congr rfl fun j _ => ?_
  --> j : ℕ;  x✝ : j ∈ range (2 * f + 1)  ⊢ (long)
  trans (dU k ^ l * dV k ^ (2 * e - l) * (2 * e).choose l * (dU k ^ j * dV k ^ (2 * f - j) * (2 * f).choose j)) *
    ∏ i, mom (![l, 2 * e - l, j, 2 * f - j] i) (state a i) (state b i)
  · simp only [Fin.prod_univ_four, state, moments, moment_eq, show dirU = dU from rfl, show dirV = dV from rfl, Matrix.cons_val]; ring
  --> ⊢ dU k ^ l * dV k ^ (2 * e - l) * ↑((2 * e).choose l) * (dU k ^ j * dV k ^ (2 * f - j) * ↑((2 * f).choose j)) * ∏ i, mom (![l, 2 * e - l, j, 2 * f - j] i) (state a i) (state b i) = Ex fun x => (dU k * x 0) ^ l * (dV k * x 1) ^ (2 * e - l) * ↑((2 * e).choose l) * ((dU k * x 2) ^ j * (dV k * x 3) ^ (2 * f - j) * ↑((2 * f).choose j)) * (He (state a) x * He (state b) x)
  · rw [← Ex_mom, ← Ex_smul]
    --> ⊢ (Ex fun x => … * ((∏ i, x i ^ ![l, 2 * e - l, j, 2 * f - j] i) * He (state a) x * He (state b) x)) = …
    exact Ex_congr fun x => by simp only [Fin.prod_univ_four, Matrix.cons_val]; /-> x : Sp (Nat.succ 0).succ.succ.succ  ⊢ … * (x 0 ^ l * x 1 ^ (2 * e - l) * x 2 ^ j * x 3 ^ (2 * f - j) * He (state a) x * He (state b) x) = … -/ ring

/-- The inner projection of one pair's repulsion. -/
lemma inner_projection (hg : 0 ≤ g) (ha : 0 < a2) (ht : 0 < touch) {f : Sp 4 → ℝ} (hf : Nice f) (k : ℕ) (y : ℕ → ℝ) :
    g * (2 * ∑ a ∈ range states, y a * co f (state a) - ∑ a ∈ range states, y a * ∑ b ∈ range states, y b * inverseV k a b)
      ≤ Ex fun x => rep g a2 (sep k x) * f x ^ 2 := by
  have n1 : Nice fun x => invV (sep k x) := by unfold invV; /-> ⊢ Nice fun x => (sep k x + a2) * (sep k x + a2 + touch ^ 2) / (2 * touch) -/ fun_prop
  have n2 (a b) := (n1.mul (nice_He (state a))).mul (nice_He (state b))
  --> n2 : ∀ (a b : ℕ), Nice fun x => invV (sep k x) * He (state a) x * He (state b) x
  let F (x) := ∑ a ∈ range states, y a * He (state a) x
  have nF : Nice F := by fun_prop
  have e1 : ∑ a ∈ range states, y a * co f (state a) = Ex fun x => f x * F x := by
    simp only [co, ← Ex_smul]
    --> ⊢ (∑ a ∈ range states, Ex fun x => y a * (f x * He (state a) x)) = Ex fun x => f x * F x
    rw [← Ex_sum _ (by fun_prop)]; /-> ⊢ (Ex fun x => ∑ i ∈ range states, y i * (f x * He (state i) x)) = Ex fun x => f x * F x -/ simp only [F, mul_sum, mul_left_comm]
  have e2 : ∑ a ∈ range states, y a * ∑ b ∈ range states, y b * inverseV k a b = Ex fun x => invV (sep k x) * (F x * F x) := by
    simp only [F, sum_mul_sum]; simp only [inverseV_eq, mul_sum, ← Ex_smul]
    --> ⊢ (∑ x ∈ range states, ∑ x_1 ∈ range states, Ex fun x_2 => y x * (y x_1 * (invV (sep k x_2) * He (state x) x_2 * He (state x_1) x_2))) = Ex fun x => ∑ x_1 ∈ range states, ∑ i ∈ range states, invV (sep k x) * (y x_1 * He (state x_1) x * (y i * He (state i) x))
    rw [Ex_sum _ fun a => .sum _ fun b => n1.mul (by fun_prop)]
    --> ⊢ … = ∑ i ∈ range states, Ex fun x => ∑ i_1 ∈ range states, invV (sep k x) * (y i * He (state i) x * (y i_1 * He (state i_1) x))
    refine sum_congr rfl fun a _ => ?_
    --> a : ℕ;  x✝ : a ∈ range states
    --> ⊢ (∑ x ∈ range states, Ex fun x_1 => y a * (y x * (invV (sep k x_1) * He (state a) x_1 * He (state x) x_1))) = Ex fun x => ∑ i ∈ range states, invV (sep k x) * (y a * He (state a) x * (y i * He (state i) x))
    rw [Ex_sum _ fun b => n1.mul (by fun_prop)]
    --> ⊢ … = ∑ i ∈ range states, Ex fun x => …
    exact sum_congr rfl fun b _ => Ex_congr fun x => by ring
  rw [e1, e2, ← Ex_smul, ← Ex_sub (by fun_prop) (n1.mul (nF.mul nF)), ← Ex_smul]
  --> ⊢ (Ex fun x => g * (2 * (f x * F x) - invV (sep k x) * (F x * F x))) ≤ Ex fun x => rep g a2 (sep k x) * f x ^ 2
  refine Ex_mono (.mul (.const _) (.sub (by fun_prop) (n1.mul (nF.mul nF)))) ((nice_rep g ha k).mul (hf.pow 2)) fun x => ?_
  --> x : Sp 4  ⊢ g * (2 * (f x * F x) - invV (sep k x) * (F x * F x)) ≤ rep g a2 (sep k x) * f x ^ 2
  have p : 0 < sep k x + a2 := by linarith [sep_nonneg k x]
  obtain ⟨r, r0, hr⟩ : ∃ r, 0 < r ∧ sep k x + a2 = r ^ 2 := ⟨_, Real.sqrt_pos.2 p, (Real.sq_sqrt p.le).symm⟩
  have : r ^ 3 ≤ invV (sep k x) := by
    rw [invV, hr, le_div_iff₀ (by positivity)]; /-> ⊢ r ^ 3 * (2 * touch) ≤ r ^ 2 * (r ^ 2 + touch ^ 2) -/ nlinarith [sq_nonneg (r * (r - touch))]
  rw [rep, hr, Real.sqrt_sq r0.le, div_mul_eq_mul_div, mul_div_assoc, ← sq]
  --> ⊢ g * (2 * (f x * F x) - invV (sep k x) * F x ^ 2) ≤ g * (f x ^ 2 / r ^ 3)
  grw [← this]; gcongr
  --> ⊢ 2 * (f x * F x) - r ^ 3 * F x ^ 2 ≤ f x ^ 2 / r ^ 3
  rw [le_div_iff₀ (by positivity)]; /-> ⊢ (2 * (f x * F x) - r ^ 3 * F x ^ 2) * r ^ 3 ≤ f x ^ 2 -/ nlinarith [sq_nonneg (f x - r ^ 3 * F x)]

def BaseFacts : Prop := 0 < touch ∧ rho ≤ K ∧ (∀ a < states, place (quanta a 0) (quanta a 1) (quanta a 2) (quanta a 3) = a) ∧
  (∀ i < K, ∀ j < K, ∀ k < K, ∀ l < K, K ≤ i + j + k + l ∨ (i + j) % 2 = 1 ∨ (k + l) % 2 = 1 ∨ (place i j k l < states ∧
    quanta (place i j k l) 0 = i ∧ quanta (place i j k l) 1 = j ∧ quanta (place i j k l) 2 = k ∧ quanta (place i j k l) 3 = l)) ∧
  (∀ a < states, (lows ≤ twin a ∧ 0 < excess a) ∨ (twin a < lows ∧ (twin a = a ∨ (quanta (twin a) 0 = quanta a 2 ∧
    quanta (twin a) 1 = quanta a 3 ∧ quanta (twin a) 2 = quanta a 0 ∧ quanta (twin a) 3 = quanta a 1)))) ∧
  psd lows fun i j => lifted * lift i * lift j + ∑ a ∈ range states, share a i j
    - g * ∑ k ∈ range pairs, ∑ a ∈ range states, proj k i a * inverseProj k a j

lemma quad_sum (n : ℕ) (t : ℕ → ℝ) (s : Finset ℕ) (M : ℕ → ℕ → ℕ → ℝ) :
    ∑ i ∈ range n, ∑ j ∈ range n, t i * (∑ a ∈ s, M a i j) * t j = ∑ a ∈ s, ∑ i ∈ range n, ∑ j ∈ range n, t i * M a i j * t j := by
  simp only [mul_sum, sum_mul, sum_comm (t := s) (s := range n)]

/-- On symmetric functions `H - ρ` is at least `-|φ⟩⟨φ|`, or at least 0 if nothing is lifted. -/
theorem bazley_fox (hg : 0 ≤ g) (ha : 0 < a2) (h : BaseFacts) : ∃ φ, Nice φ ∧
    ∀ f, Symm f → 0 ≤ En (pot pairs g a2) rho f + lifted * Ex (fun x => f x * φ x) ^ 2 := by
  obtain ⟨ht, hK, hinj, hall, htwin, hpsd⟩ := h
  --> ht : 0 < touch;  hK : rho ≤ ↑K
  --> hinj : ∀ a < states, place (quanta a 0) (quanta a 1) (quanta a 2) (quanta a 3) = a
  --> hall : ∀ i < K, ∀ j < K, ∀ k < K, ∀ l < K, K ≤ i + j + k + l ∨ (i + j) % 2 = 1 ∨ (k + l) % 2 = 1 ∨ place i j k l < states ∧ quanta (place i j k l) 0 = i ∧ quanta (place i j k l) 1 = j ∧ quanta (place i j k l) 2 = k ∧ quanta (place i j k l) 3 = l
  --> htwin : ∀ a < states, lows ≤ twin a ∧ 0 < excess a ∨ twin a < lows ∧ (twin a = a ∨ quanta (twin a) 0 = quanta a 2 ∧ quanta (twin a) 1 = quanta a 3 ∧ quanta (twin a) 2 = quanta a 0 ∧ quanta (twin a) 3 = quanta a 1)
  --> hpsd : psd lows fun i j => ↑lifted * lift i * lift j + ∑ a ∈ range states, share a i j - g * ∑ k ∈ range pairs, ∑ a ∈ range states, proj k i a * inverseProj k a j
  refine ⟨fun x => ∑ i ∈ range lows, lift i * He (state i) x, by fun_prop, fun f hf => ?_⟩
  --> f : Sp 4 → ℝ;  hf : Symm f
  --> ⊢ 0 ≤ En (pot pairs g a2) rho f + ↑lifted * (Ex fun x => f x * (fun x => ∑ i ∈ range lows, lift i * He (state i) x) x) ^ 2
  have nf := hf.nice
  --> nf : Nice f
  have tr := truncation nf rho ((range states).image state) fun n hn => by
    --> n : Fin 4 → ℕ;  hn : n ∉ image state (range states)  ⊢ rho ≤ ∑ i, ↑(n i) ∨ co f n = 0
    by_cases hk : K ≤ n 0 + n 1 + n 2 + n 3
    --> hk : K ≤ n 0 + n 1 + n 2 + n 3
    · left; rw [Fin.sum_univ_four]; /-> ⊢ rho ≤ ↑(n 0) + ↑(n 1) + ↑(n 2) + ↑(n 3) -/ exact hK.trans (by exact_mod_cast hk)
    --> hk : ¬K ≤ n 0 + n 1 + n 2 + n 3
    right
    --> ⊢ co f n = 0
    rcases hall (n 0) (by omega) (n 1) (by omega) (n 2) (by omega) (n 3) (by omega) with h | h | h | h
    --> h : K ≤ n 0 + n 1 + n 2 + n 3
    · exact absurd h hk
    --> h : (n 0 + n 1) % 2 = 1
    · exact hf.co_odd n h
    --> h : (n 2 + n 3) % 2 = 1
    · rw [hf.co_swap]; /-> ⊢ co f ![n 2, n 3, n 0, n 1] = 0 -/ exact hf.co_odd _ h
    --> h : place (n 0) (n 1) (n 2) (n 3) < states ∧ quanta (place (n 0) (n 1) (n 2) (n 3)) 0 = n 0 ∧ quanta (place (n 0) (n 1) (n 2) (n 3)) 1 = n 1 ∧ quanta (place (n 0) (n 1) (n 2) (n 3)) 2 = n 2 ∧ quanta (place (n 0) (n 1) (n 2) (n 3)) 3 = n 3
    · exact absurd (mem_image.2 ⟨_, mem_range.2 h.1, by ext i; fin_cases i <;> simp [state, h]⟩) hn
  --> tr : ∑ n ∈ image state (range states), (∑ i, ↑(n i) - rho) * co f n ^ 2 ≤ Ex (grad2 f) - rho * Ex fun x => f x ^ 2
  rw [sum_image fun a ha b hb e => by
    --> a : ℕ;  ha : a ∈ ↑(range states);  b : ℕ;  hb : b ∈ ↑(range states);  e : state a = state b  ⊢ a = b
    simp only [state, Matrix.vecCons_inj] at e
    --> e : quanta a 0 = quanta b 0 ∧ quanta a 1 = quanta b 1 ∧ quanta a 2 = quanta b 2 ∧ quanta a 3 = quanta b 3 ∧ True
    rw [← hinj a (by simpa using ha), ← hinj b (by simpa using hb)]; simp only [e]] at tr
  --> tr : ∑ x ∈ range states, (∑ i, ↑(state x i) - rho) * co f (state x) ^ 2 ≤ Ex (grad2 f) - rho * Ex fun x => f x ^ 2
  have ex (a) : ∑ i, (state a i : ℝ) - rho = excess a := by simp [excess, total, state, Fin.sum_univ_four]
  have e1 : En (pot pairs g a2) rho f = Ex (grad2 f) - rho * Ex (fun x => f x ^ 2) + ∑ k ∈ range pairs, Ex fun x => rep g a2 (sep k x) * f x ^ 2 := by
    have n (k) := (nice_rep g ha k).mul (nf.pow 2)
    --> n : ∀ (k : ℕ), Nice fun x => rep g a2 (sep k x) * f x ^ 2
    rw [← Ex_smul, ← Ex_sum _ n, ← Ex_sub nf.grad2 (by fun_prop), ← Ex_add (by fun_prop) (.sum _ n)]
    --> ⊢ En (pot pairs g a2) rho f = Ex fun x => grad2 f x - rho * f x ^ 2 + ∑ i ∈ range pairs, rep g a2 (sep i x) * f x ^ 2
    exact Ex_congr fun x => by rw [← sum_mul, pot]; /-> x : Sp 4  ⊢ grad2 f x + (∑ k ∈ range pairs, rep g a2 (sep k x) - rho) * f x ^ 2 = grad2 f x - rho * f x ^ 2 + (∑ i ∈ range pairs, rep g a2 (sep i x)) * f x ^ 2 -/ ring
  have e2 : Ex (fun x => f x * ∑ i ∈ range lows, lift i * He (state i) x) = ∑ i ∈ range lows, lift i * co f (state i) := by
    simp only [co, ← Ex_smul]
    --> ⊢ … = ∑ i ∈ range lows, Ex fun x => lift i * (f x * He (state i) x)
    rw [← Ex_sum _ (by fun_prop)]; /-> ⊢ … = Ex fun x => ∑ i ∈ range lows, lift i * (f x * He (state i) x) -/ simp only [mul_sum, mul_left_comm]
  have ip := inner_projection hg ha ht nf
  --> ip : ∀ (k : ℕ) (y : ℕ → ℝ), g * (2 * ∑ a ∈ range states, y a * co f (state a) - ∑ a ∈ range states, y a * ∑ b ∈ range states, y b * inverseV k a b) ≤ Ex fun x => rep g a2 (sep k x) * f x ^ 2
  obtain ⟨c, hc⟩ : ∃ c : ℕ → ℝ, ∀ a, co f (state a) = c a := ⟨_, fun _ => rfl⟩
  rw [e1, e2]
  --> ⊢ 0 ≤ ((Ex (grad2 f) - rho * Ex fun x => f x ^ 2) + ∑ k ∈ range pairs, Ex fun x => rep g a2 (sep k x) * f x ^ 2) + ↑lifted * (∑ i ∈ range lows, lift i * co f (state i)) ^ 2
  simp only [hc, ex] at tr ip ⊢
  --> tr : ∑ x ∈ range states, excess x * c x ^ 2 ≤ Ex (grad2 f) - rho * Ex fun x => f x ^ 2
  --> ip : ∀ (k : ℕ) (y : ℕ → ℝ), g * (2 * ∑ x ∈ range states, y x * c x - …) ≤ …
  --> ⊢ 0 ≤ … + ↑lifted * (∑ x ∈ range lows, lift x * c x) ^ 2
  let y (k a) := ∑ i ∈ range lows, c i * proj k i a
  have ip := sum_le_sum (s := range pairs) fun k _ => ip k (y k)
  --> ip : ∑ i ∈ range pairs, g * (2 * ∑ x ∈ range states, y i x * c x - ∑ a ∈ range states, y i a * ∑ b ∈ range states, y i b * inverseV i a b) ≤ ∑ i ∈ range pairs, Ex fun x => rep g a2 (sep i x) * f x ^ 2
  have sh := sum_le_sum (s := range states) (f := fun a => ∑ i ∈ range lows, ∑ j ∈ range lows, c i * share a i j * c j)
    (g := fun a => excess a * c a ^ 2 + ∑ k ∈ range pairs, g * (2 * (y k a * c a))) fun a ha => by
    --> a : ℕ;  ha : a ∈ range states
    --> ⊢ ∑ i ∈ range lows, ∑ j ∈ range lows, c i * share a i j * c j ≤ excess a * c a ^ 2 + ∑ k ∈ range pairs, g * (2 * (y k a * c a))
    have e : ∑ k ∈ range pairs, g * (2 * (y k a * c a)) = 2 * c a * ∑ i ∈ range lows, c i * push i a := by
      simp only [y, push, mul_sum, sum_mul]; rw [sum_comm]
      --> ⊢ ∑ y ∈ range lows, ∑ x ∈ range pairs, g * (2 * (c y * proj x y a * c a)) = ∑ x ∈ range lows, ∑ i ∈ range pairs, 2 * c a * (c x * (g * proj i x a))
      exact sum_congr rfl fun _ _ => sum_congr rfl fun _ _ => by ring
    rw [e]
    --> ⊢ … ≤ excess a * c a ^ 2 + 2 * c a * ∑ i ∈ range lows, c i * push i a
    rcases htwin a (mem_range.1 ha) with ⟨h, p⟩ | ⟨h, p⟩
    --> h : lows ≤ twin a;  p : 0 < excess a
    · trans -((∑ i ∈ range lows, c i * push i a) * ∑ i ∈ range lows, c i * push i a) / excess a
      --> ⊢ … ≤ -((∑ i ∈ range lows, c i * push i a) * ∑ i ∈ range lows, c i * push i a) / excess a
      · simp only [share, h, if_true, sum_mul_sum, ← sum_neg_distrib, sum_div]
        --> ⊢ ∑ x ∈ range lows, ∑ x_1 ∈ range lows, c x * -(push x a * push x_1 a / excess a) * c x_1 ≤ ∑ x ∈ range lows, ∑ i ∈ range lows, -(c x * push x a * (c i * push i a)) / excess a
        exact (sum_congr rfl fun _ _ => sum_congr rfl fun _ _ => by ring).le
      --> ⊢ -((∑ i ∈ range lows, c i * push i a) * ∑ i ∈ range lows, c i * push i a) / excess a ≤ …
      · rw [div_le_iff₀ p]; /-> ⊢ … ≤ (excess a * c a ^ 2 + …) * excess a -/ nlinarith [sq_nonneg (excess a * c a + ∑ i ∈ range lows, c i * push i a)]
    --> h : twin a < lows
    --> p : twin a = a ∨ quanta (twin a) 0 = quanta a 2 ∧ quanta (twin a) 1 = quanta a 3 ∧ quanta (twin a) 2 = quanta a 0 ∧ quanta (twin a) 3 = quanta a 1
    · have : c (twin a) = c a := by
        rcases p with p | p
        --> p : twin a = a
        · rw [p]
        --> p : quanta (twin a) 0 = quanta a 2 ∧ quanta (twin a) 1 = quanta a 3 ∧ quanta (twin a) 2 = quanta a 0 ∧ quanta (twin a) 3 = quanta a 1
        · rw [← hc, ← hc, hf.co_swap]; /-> ⊢ co f ![state (twin a) 2, state (twin a) 3, state (twin a) 0, state (twin a) 1] = co f (state a) -/ simp [state, p]
      rw [sum_eq_single_of_mem (twin a) (mem_range.2 h) fun i _ hi => by simp [share, h.not_ge, hi]]
      --> ⊢ ∑ j ∈ range lows, c (twin a) * share a (twin a) j * c j ≤ …
      simp only [share, h.not_ge, if_true, if_false, mul_add, add_mul, sum_add_distrib, mul_sum, this]
      --> ⊢ ∑ x ∈ range lows, (c a * if x = twin a then excess a else 0) * c x + ∑ x ∈ range lows, c a * (2 * push x a) * c x ≤ excess a * c a ^ 2 + ∑ i ∈ range lows, 2 * c a * (c i * push i a)
      refine add_le_add ?_ (sum_congr rfl fun _ _ => by ring).le
      --> ⊢ ∑ x ∈ range lows, (c a * if x = twin a then excess a else 0) * c x ≤ excess a * c a ^ 2
      simp [h, this]; /-> ⊢ c a * excess a * c a ≤ excess a * c a ^ 2 -/ linarith
  --> sh : ∑ i ∈ range states, ∑ i_1 ∈ range lows, ∑ j ∈ range lows, c i_1 * share i i_1 j * c j ≤ ∑ i ∈ range states, (excess i * c i ^ 2 + ∑ k ∈ range pairs, g * (2 * (y k i * c i)))
  have q1 : ∑ i ∈ range lows, ∑ j ∈ range lows, c i * (lifted * lift i * lift j) * c j = lifted * (∑ i ∈ range lows, lift i * c i) ^ 2 := by
    rw [sq, sum_mul_sum]; simp only [mul_sum]
    --> ⊢ … = ∑ x ∈ range lows, ∑ i ∈ range lows, ↑lifted * (lift x * c x * (lift i * c i))
    exact sum_congr rfl fun _ _ => sum_congr rfl fun _ _ => by ring
  have q2 : ∑ i ∈ range lows, ∑ j ∈ range lows, c i * (g * ∑ k ∈ range pairs, ∑ a ∈ range states, proj k i a * inverseProj k a j) * c j
      = ∑ k ∈ range pairs, g * ∑ a ∈ range states, y k a * ∑ b ∈ range states, y k b * inverseV k a b := by
    simp only [mul_sum _ _ g, quad_sum]
    --> ⊢ ∑ x ∈ range pairs, ∑ a ∈ range states, ∑ i ∈ range lows, ∑ j ∈ range lows, c i * (g * (proj x i a * inverseProj x a j)) * c j = ∑ x ∈ range pairs, ∑ i ∈ range states, g * (y x i * ∑ b ∈ range states, y x b * inverseV x i b)
    refine sum_congr rfl fun k _ => sum_congr rfl fun a _ => ?_
    --> k : ℕ;  x✝¹ : k ∈ range pairs;  a : ℕ;  x✝ : a ∈ range states
    --> ⊢ ∑ i ∈ range lows, ∑ j ∈ range lows, c i * (g * (proj k i a * inverseProj k a j)) * c j = g * (y k a * ∑ b ∈ range states, y k b * inverseV k a b)
    have : ∑ b ∈ range states, y k b * inverseV k a b = ∑ j ∈ range lows, inverseProj k a j * c j := by
      simp only [y, inverseProj, sum_mul]; rw [sum_comm]
      --> ⊢ ∑ y ∈ range lows, ∑ x ∈ range states, c y * proj k y x * inverseV k a x = ∑ j ∈ range lows, ∑ i ∈ range states, inverseV k a i * proj k j i * c j
      exact sum_congr rfl fun _ _ => sum_congr rfl fun _ _ => by ring
    rw [this, sum_mul_sum]; simp only [mul_sum]
    --> ⊢ … = ∑ x ∈ range lows, ∑ i ∈ range lows, g * (c x * proj k x a * (inverseProj k a i * c i))
    exact sum_congr rfl fun _ _ => sum_congr rfl fun _ _ => by ring
  have ps := hpsd c
  simp only [mul_add, add_mul, mul_sub, sub_mul, sum_add_distrib, sum_sub_distrib] at ps sh ip
  --> sh : … ≤ ∑ x ∈ range states, excess x * c x ^ 2 + ∑ x ∈ range states, ∑ k ∈ range pairs, g * (2 * (y k x * c x))
  --> ip : ∑ x ∈ range pairs, g * (2 * ∑ x_1 ∈ range states, y x x_1 * c x_1) - ∑ x ∈ range pairs, g * ∑ a ∈ range states, y x a * ∑ b ∈ range states, y x b * inverseV x a b ≤ …
  rw [q1, q2, quad_sum] at ps
  --> ps : 0 ≤ ↑lifted * (∑ i ∈ range lows, lift i * c i) ^ 2 + ∑ a ∈ range states, ∑ i ∈ range lows, ∑ j ∈ range lows, c i * share a i j * c j - ∑ k ∈ range pairs, g * ∑ a ∈ range states, y k a * ∑ b ∈ range states, y k b * inverseV k a b
  rw [sum_comm (t := range pairs)] at sh
  --> sh : … ≤ … + ∑ y_1 ∈ range pairs, ∑ x ∈ range states, g * (2 * (y y_1 x * c x))
  simp only [← mul_sum _ _ g, ← mul_sum _ _ (2 : ℝ)] at sh ip ps
  --> sh : … ≤ … + g * (2 * ∑ i ∈ range pairs, ∑ i_1 ∈ range states, y i i_1 * c i_1)
  --> ip : g * (2 * ∑ i ∈ range pairs, ∑ x ∈ range states, y i x * c x) - g * ∑ i ∈ range pairs, ∑ a ∈ range states, y i a * ∑ b ∈ range states, y i b * inverseV i a b ≤ …
  --> ps : 0 ≤ … - g * ∑ i ∈ range pairs, ∑ a ∈ range states, y i a * ∑ b ∈ range states, y i b * inverseV i a b
  linarith

theorem direct (hg : 0 ≤ g) (ha : 0 < a2) (h : BaseFacts) (hl : lifted = 0) : GBound (pot pairs g a2) rho := by
  obtain ⟨φ, -, h⟩ := bazley_fox hg ha h
  --> φ : Sp 4 → ℝ
  --> h : ∀ (f : Sp 4 → ℝ), Symm f → 0 ≤ En (pot pairs g a2) rho f + ↑lifted * (Ex fun x => f x * φ x) ^ 2
  exact symmetrize (symm_pot _ _ ha) (by simpa only [hl, Nat.cast_zero, zero_mul, add_zero] using h)

end Dip
end

/-! ## A bounded analytic function that is small on a grid is small everywhere -/
noncomputable section
namespace Dip
open Finset Numerics

def Hol (F : ℂ → ℂ) (M : ℝ) : Prop := ∀ z : ℂ, 1 / 1000 ≤ z.re → DifferentiableAt ℂ F z ∧ ‖F z‖ ≤ M
def bl (x : ℝ) (z : ℂ) : ℂ := (z - x) / (z + (x - 2 / 1000 : ℝ))

lemma bl_den {x : ℝ} {z : ℂ} (hx : 1 / 1000 < x) (hz : 1 / 1000 ≤ z.re) : z + (x - 2 / 1000 : ℝ) ≠ 0 :=
  Complex.ne_zero_of_re_pos (by rw [Complex.add_re, Complex.ofReal_re]; /-> ⊢ 0 < z.re + (x - 2 / 1000) -/ linarith)

lemma bl_sq (x : ℝ) (z : ℂ) : ‖z + (x - 2 / 1000 : ℝ)‖ ^ 2 = ‖z - x‖ ^ 2 + 4 * (x - 1 / 1000) * (z.re - 1 / 1000) := by
  simp [Complex.sq_norm, Complex.normSq_apply]; /-> ⊢ (z.re + (x - 2 / 1000)) * (z.re + (x - 2 / 1000)) + z.im * z.im = (z.re - x) * (z.re - x) + z.im * z.im + 4 * (x - 1000⁻¹) * (z.re - 1000⁻¹) -/ ring

lemma bl_hol {x : ℝ} (hx : 1 / 1000 < x) : Hol (bl x) 1 := fun z hz =>
  ⟨.div (by fun_prop) (by fun_prop) (bl_den hx hz), by
    --> ⊢ ‖bl x z‖ ≤ 1
    rw [bl, norm_div]; refine div_le_one_of_le₀ (le_of_sq_le_sq ?_ (norm_nonneg _)) (norm_nonneg _)
    --> ⊢ ‖z - ↑x‖ ^ 2 ≤ ‖z + ↑(x - 2 / 1000)‖ ^ 2
    rw [bl_sq]; /-> ⊢ ‖z - ↑x‖ ^ 2 ≤ ‖z - ↑x‖ ^ 2 + 4 * (x - 1 / 1000) * (z.re - 1 / 1000) -/ nlinarith⟩

lemma bl_real {x y : ℝ} (hx : 1 / 1000 < x) (hy : 1 / 1000 < y) : ‖bl x y‖ = factor x y := by
  rw [bl, norm_div, ← Complex.ofReal_sub, ← Complex.ofReal_add, Complex.norm_real, Complex.norm_of_nonneg (by linarith), factor, add_sub_assoc]; /-> ⊢ ‖y - x‖ / (y + (x - 2 / 1000)) = |y - x| / (y + (x - 2 / 1000)) -/ rfl

lemma Hol.divide {F M} (h : Hol F M) {a : ℝ} (ha : 1 / 1000 < a) (h0 : F a = 0) :
    ∃ G, Hol G M ∧ ∀ z : ℂ, 1 / 1000 ≤ z.re → F z = bl a z * G z := by
  let G (z : ℂ) := dslope F a z * (z + (a - 2 / 1000 : ℝ))
  have e (z) : (z - a) * dslope F a z = F z := by simpa [h0] using sub_smul_dslope F a z
  have dG (z : ℂ) (hz : 1 / 1000 ≤ z.re) : DifferentiableAt ℂ G z := by
    refine DifferentiableAt.mul ?_ (by fun_prop)
    --> ⊢ DifferentiableAt ℂ (dslope F ↑a) z
    rcases eq_or_ne z a with rfl | ne
    --> hz : 1 / 1000 ≤ (↑a).re  ⊢ DifferentiableAt ℂ (dslope F ↑a) ↑a
    · have n : {z : ℂ | 1 / 1000 < z.re} ∈ nhds (a : ℂ) := (isOpen_lt continuous_const Complex.continuous_re).mem_nhds ha
      exact ((Complex.differentiableOn_dslope n).2 fun z hz => (h z (le_of_lt hz)).1.differentiableWithinAt).differentiableAt n
    --> ne : z ≠ ↑a
    · exact (differentiableAt_dslope_of_ne ne).2 (h z hz).1
  refine ⟨G, fun z hz => ⟨dG z hz, ?_⟩, fun z hz => by
    --> z : ℂ;  hz : 1 / 1000 ≤ z.re
    have := bl_den ha hz; rw [← e, bl]; simp only [G]; generalize z + (a - 2 / 1000 : ℝ) = w at *; /-> w : ℂ;  this : w ≠ 0  ⊢ (z - ↑a) * dslope F (↑a) z = (z - ↑a) / w * (dslope F (↑a) z * w) -/ field_simp⟩
  --> z : ℂ;  hz : 1 / 1000 ≤ z.re  ⊢ ‖G z‖ ≤ M
  obtain ⟨c, hc⟩ : ∃ c : ℂ, c.re = 1 / 1000 := ⟨(1 / 1000 : ℝ), rfl⟩
  have far (w : ℂ) (hw : 0 ≤ w.re) (big : 1 + ‖c - a‖ ≤ ‖w‖) : ‖G (w + c)‖ ≤ M + M * ‖(a + (a - 2 / 1000 : ℝ) : ℂ)‖ := by
    have b := (h (w + c) (by simpa [hc])).2
    --> b : ‖F (w + c)‖ ≤ M
    have : 1 ≤ ‖w + c - a‖ := by rw [add_sub_assoc]; /-> ⊢ 1 ≤ ‖w + (c - ↑a)‖ -/ linarith [norm_le_add_norm_add w (c - a)]
    have : ‖dslope F a (w + c)‖ ≤ M := by rw [← e, norm_mul] at b; /-> b : ‖w + c - ↑a‖ * ‖dslope F (↑a) (w + c)‖ ≤ M -/ nlinarith [norm_nonneg (dslope F a (w + c))]
    rw [show G (w + c) = F (w + c) + dslope F a (w + c) * (a + (a - 2 / 1000 : ℝ)) by rw [← e]; /-> ⊢ G (w + c) = (w + c - ↑a) * dslope F (↑a) (w + c) + dslope F (↑a) (w + c) * (↑a + ↑(a - 2 / 1000)) -/ ring]
    --> ⊢ ‖F (w + c) + dslope F (↑a) (w + c) * (↑a + ↑(a - 2 / 1000))‖ ≤ M + M * ‖↑a + ↑(a - 2 / 1000)‖
    grw [norm_add_le, norm_mul, b, this]
  simpa using PhragmenLindelof.right_half_plane_of_bounded_on_real (f := fun w => G (w + c)) (C := M) (z := z - c)
    (DifferentiableOn.diffContOnCl fun w hw =>
      ((dG (w + c) (by simpa [hc] using hw)).comp w (f := fun w => w + c) (by fun_prop)).differentiableWithinAt)
    ⟨0, by simp, 0, .of_bound (M + M * ‖(a + (a - 2 / 1000 : ℝ) : ℂ)‖) (Filter.eventually_inf_principal.2
      ((eventually_cobounded_le_norm _).mono fun w big hw => by
        --> w : ℂ;  big : ?m.816 ≤ ‖w‖;  hw : w ∈ {z | 0 < z.re}
        --> ⊢ ‖G (w + c)‖ ≤ (M + M * ‖↑a + ↑(a - 2 / 1000)‖) * ‖Real.exp (0 * ‖w‖ ^ 0)‖
        simpa only [zero_mul, Real.exp_zero, norm_one, mul_one] using far w (le_of_lt hw) big))⟩
    (Filter.isBoundedUnder_of_eventually_le ((Filter.eventually_ge_atTop (1 + ‖c - a‖)).mono fun (x : ℝ) hx =>
      far x (le_trans (by positivity) hx) (hx.trans (by simp [le_abs_self]))))
    (fun x => by
      --> x : ℝ  ⊢ ‖G (↑x * Complex.I + c)‖ ≤ M
      have hw : (x * Complex.I + c).re = 1 / 1000 := by simp [hc]
      generalize x * Complex.I + c = w at *
      --> w : ℂ;  hw : w.re = 1 / 1000  ⊢ ‖G w‖ ≤ M
      have : ‖w + (a - 2 / 1000 : ℝ)‖ = ‖w - a‖ := by rw [← sq_eq_sq₀ (norm_nonneg _) (norm_nonneg _), bl_sq, hw]; /-> ⊢ ‖w - ↑a‖ ^ 2 + 4 * (a - 1 / 1000) * (1 / 1000 - 1 / 1000) = ‖w - ↑a‖ ^ 2 -/ ring
      rw [norm_mul, this, ← norm_mul, mul_comm, e]; exact (h w hw.ge).2) (by simpa [hc] using hz)

lemma Hol.zeros {F M} (h : Hol F M) (x : ℕ → ℝ) (n : ℕ) (hx : ∀ l < n, 1 / 1000 < x l ∧ ∀ j < l, x j < x l)
    (h0 : ∀ l < n, F (x l) = 0) {z : ℂ} (hz : 1 / 1000 ≤ z.re) : ‖F z‖ ≤ M * ∏ l ∈ range n, ‖bl (x l) z‖ := by
  induction n generalizing F with
  --> hx : ∀ l < 0, 1 / 1000 < x l ∧ ∀ j < l, x j < x l;  h0 : ∀ l < 0, F ↑(x l) = 0
  --> ⊢ ‖F z‖ ≤ M * ∏ l ∈ range 0, ‖bl (x l) z‖
  | zero => simpa using (h z hz).2
  | succ n ih =>
    --> ih : ∀ {F : ℂ → ℂ}, Hol F M → (∀ l < n, 1 / 1000 < x l ∧ ∀ j < l, x j < x l) → (∀ l < n, F ↑(x l) = 0) → ‖F z‖ ≤ M * ∏ l ∈ range n, ‖bl (x l) z‖
    --> hx : ∀ l < n + 1, 1 / 1000 < x l ∧ ∀ j < l, x j < x l;  h0 : ∀ l < n + 1, F ↑(x l) = 0
    --> ⊢ ‖F z‖ ≤ M * ∏ l ∈ range (n + 1), ‖bl (x l) z‖
    have hn := hx n (by simp)
    --> hn : 1 / 1000 < x n ∧ ∀ j < n, x j < x n
    obtain ⟨G, hG, e⟩ := h.divide hn.1 (h0 n (by simp))
    --> G : ℂ → ℂ;  hG : Hol G M;  e : ∀ (z : ℂ), 1 / 1000 ≤ z.re → F z = bl (x n) z * G z
    have := ih hG (fun l hl => hx l (by omega)) fun l hl => by
      --> l : ℕ;  hl : l < n  ⊢ G ↑(x l) = 0
      have p : 1 / 1000 ≤ (x l : ℂ).re := (hx l (by omega)).1.le
      exact (mul_eq_zero.1 ((e _ p).symm.trans (h0 l (by omega)))).resolve_left
        (div_ne_zero (sub_ne_zero.2 (by exact_mod_cast (hn.2 l hl).ne)) (bl_den hn.1 p))
    --> this : ‖G z‖ ≤ M * ∏ l ∈ range n, ‖bl (x l) z‖
    grw [e z hz, norm_mul, this, prod_range_succ]; /-> ⊢ ‖bl (x n) z‖ * (M * ∏ l ∈ range n, ‖bl (x l) z‖) ≤ M * ((∏ x_1 ∈ range n, ‖bl (x x_1) z‖) * ‖bl (x n) z‖) -/ linarith

lemma Hol.sample {F M} (h : Hol F M) (x : ℕ → ℝ) (n : ℕ) (hx : ∀ l < n, 1 / 1000 < x l ∧ ∀ j < l, x j < x l)
    {z : ℂ} (hz : 1 / 1000 ≤ z.re) : ‖F z‖ ≤ M * ∏ l ∈ range n, ‖bl (x l) z‖ +
      2 * ∑ l ∈ range n, ‖F (x l)‖ / (∏ j ∈ (range n).erase l, ‖bl (x j) (x l)‖) * ∏ j ∈ (range n).erase l, ‖bl (x j) z‖ := by
  let B (l z) := ∏ j ∈ (range n).erase l, bl (x j) z
  let c (l) := F (x l) / B l (x l)
  have hb (j) (hj : j ∈ range n) := bl_hol (hx j (mem_range.1 hj)).1
  --> hb : ∀ j ∈ range n, Hol (bl (x j)) 1
  have hB (l) : Hol (B l) 1 := fun z hz => ⟨.fun_finsetProd fun j hj => (hb j (mem_of_mem_erase hj) z hz).1, by
    --> hz✝ : 1 / 1000 ≤ z✝.re;  l : ℕ  ⊢ ‖B l z‖ ≤ 1
    rw [norm_prod]; /-> ⊢ ∏ b ∈ (range n).erase l, ‖bl (x b) z‖ ≤ 1 -/ exact prod_le_one (by simp) fun j hj => (hb j (mem_of_mem_erase hj) z hz).2⟩
  have hG : Hol (fun z => F z - ∑ l ∈ range n, c l * B l z) (M + ∑ l ∈ range n, ‖c l‖) := fun z hz =>
    ⟨(h z hz).1.sub (.fun_sum fun l _ => (hB l z hz).1.const_mul _), norm_sub_le_of_le (h z hz).2
      (norm_sum_le_of_le _ fun l _ => by grw [norm_mul, (hB l z hz).2, mul_one])⟩
  have a := hG.zeros x n hx (fun l hl => by
    --> l : ℕ;  hl : l < n  ⊢ F ↑(x l) - ∑ l_1 ∈ range n, c l_1 * B l_1 ↑(x l) = 0
    rw [sum_eq_single_of_mem l (mem_range.2 hl) fun j _ ne => mul_eq_zero_of_right _
      (prod_eq_zero (i := l) (by simp [hl, ne.symm]) (by simp [bl])), div_mul_cancel₀, sub_self]
    --> ⊢ B l ↑(x l) ≠ 0
    refine prod_ne_zero_iff.2 fun j hj => ?_
    --> j : ℕ;  hj : j ∈ (range n).erase l  ⊢ bl (x j) ↑(x l) ≠ 0
    simp only [mem_erase, mem_range] at hj
    --> hj : j ≠ l ∧ j < n
    refine div_ne_zero (sub_ne_zero.2 (Complex.ofReal_injective.ne ?_)) (bl_den (hx j hj.2).1 (hx l hl).1.le)
    --> ⊢ x l ≠ x j
    rcases hj.1.lt_or_gt with h | h
    --> h : j < l
    exacts [((hx l hl).2 j h).ne', ((hx j hj.2).2 l h).ne]) hz
  --> a : ‖F z - ∑ l ∈ range n, c l * B l z‖ ≤ (M + ∑ l ∈ range n, ‖c l‖) * ∏ l ∈ range n, ‖bl (x l) z‖
  have b : (∑ l ∈ range n, ‖c l‖) * ∏ l ∈ range n, ‖bl (x l) z‖ ≤ ∑ l ∈ range n, ‖c l * B l z‖ := by
    rw [sum_mul]; refine sum_le_sum fun l hl => ?_
    --> l : ℕ;  hl : l ∈ range n  ⊢ ‖c l‖ * ∏ l ∈ range n, ‖bl (x l) z‖ ≤ ‖c l * B l z‖
    grw [← mul_prod_erase _ _ hl, (hb l hl z hz).2, one_mul, norm_mul, norm_prod]
  have : ‖F z‖ ≤ M * ∏ l ∈ range n, ‖bl (x l) z‖ + 2 * ∑ l ∈ range n, ‖c l * B l z‖ := by
    linarith [norm_sub_norm_le (F z) (∑ l ∈ range n, c l * B l z), norm_sum_le (range n) fun l => c l * B l z]
  simpa only [c, B, norm_mul, norm_div, norm_prod] using this

/-- `f` extends to a function on the half plane that is analytic and at most `M`. -/
def Ext (f : ℝ → ℝ) (M : ℝ) : Prop := ∃ F, Hol F M ∧ ∀ y : ℝ, 0 < y → F y = f y

section
variable {f g : ℝ → ℝ} {M N : ℝ}
lemma Ext.const (c : ℝ) : Ext (fun _ => c) |c| := ⟨fun _ => c, fun _ _ => by simp, by simp⟩
lemma Ext.mono (h : Ext f M) (e : ∀ y, f y = g y) (l : M ≤ N) : Ext g N := by
  obtain ⟨F, a, b⟩ := h; /-> F : ℂ → ℂ;  a : Hol F M;  b : ∀ (y : ℝ), 0 < y → F ↑y = ↑(f y) -/ exact ⟨F, fun z hz => ⟨(a z hz).1, (a z hz).2.trans l⟩, by simpa [e] using b⟩
lemma Ext.sub (h : Ext f M) (k : Ext g N) : Ext (fun y => f y - g y) (M + N) := by
  obtain ⟨F, a, b⟩ := h; obtain ⟨G, c, d⟩ := k
  --> F : ℂ → ℂ;  a : Hol F M;  b : ∀ (y : ℝ), 0 < y → F ↑y = ↑(f y);  G : ℂ → ℂ;  c : Hol G N
  --> d : ∀ (y : ℝ), 0 < y → G ↑y = ↑(g y)
  exact ⟨F - G, fun z hz => ⟨(a z hz).1.sub (c z hz).1, norm_sub_le_of_le (a z hz).2 (c z hz).2⟩, by simp +contextual [b, d]⟩
lemma Ext.mul (h : Ext f M) (k : Ext g N) : Ext (fun y => f y * g y) (M * N) := by
  obtain ⟨F, a, b⟩ := h; obtain ⟨G, c, d⟩ := k
  --> F : ℂ → ℂ;  a : Hol F M;  b : ∀ (y : ℝ), 0 < y → F ↑y = ↑(f y);  G : ℂ → ℂ;  c : Hol G N
  --> d : ∀ (y : ℝ), 0 < y → G ↑y = ↑(g y)
  exact ⟨F * G, fun z hz => ⟨(a z hz).1.mul (c z hz).1, norm_mul_le_of_le (a z hz).2 (c z hz).2⟩, by simp +contextual [b, d]⟩
lemma Ext.sum (n : ℕ) {f : ℕ → ℝ → ℝ} {M : ℕ → ℝ} (h : ∀ i < n, Ext (f i) (M i)) :
    Ext (fun y => ∑ i ∈ range n, f i y) (∑ i ∈ range n, M i) := by
  induction n with
  --> h : ∀ i < 0, Ext (f i) (M i)  ⊢ Ext (fun y => ∑ i ∈ range 0, f i y) (∑ i ∈ range 0, M i)
  | zero => simpa using Ext.const 0
  --> ih : (∀ i < n, Ext (f i) (M i)) → Ext (fun y => ∑ i ∈ range n, f i y) (∑ i ∈ range n, M i)
  --> h : ∀ i < n + 1, Ext (f i) (M i)
  --> ⊢ Ext (fun y => ∑ i ∈ range (n + 1), f i y) (∑ i ∈ range (n + 1), M i)
  | succ n ih => simpa [sum_range_succ] using (ih fun i hi => h i (by omega)).sub ((Ext.const 0).sub (h n (by simp)))
lemma Ext.exp {s : ℝ} (hs : 0 ≤ s) : Ext (fun y => Real.exp (-(s * y))) 1 :=
  ⟨fun z => Complex.exp (-(s * z)), fun z hz => ⟨by fun_prop, by simp [Complex.norm_exp]; nlinarith⟩, by simp⟩
lemma Ext.exp_inv {s : ℝ} (hs : 0 ≤ s) : Ext (fun y => Real.exp (-(s / y))) 1 := by
  refine ⟨fun z => Complex.exp (-(s / z)), fun z hz => ?_, by simp⟩
  --> z : ℂ;  hz : 1 / 1000 ≤ z.re
  --> ⊢ DifferentiableAt ℂ (fun z => Complex.exp (-(↑s / z))) z ∧ ‖(fun z => Complex.exp (-(↑s / z))) z‖ ≤ 1
  have p : 0 < z.re := by linarith
  have := Complex.ne_zero_of_re_pos p
  --> this : z ≠ 0
  exact ⟨by fun_prop (disch := assumption), by have := z.normSq_nonneg; simp [Complex.norm_exp, Complex.div_re]; /-> this : 0 ≤ Complex.normSq z  ⊢ 0 ≤ s * z.re / Complex.normSq z -/ positivity⟩
lemma Ext.inv {s : ℝ} (hs : 0 ≤ s) : Ext (fun y => (y + s)⁻¹) (1 / 1000 + s)⁻¹ := by
  refine ⟨fun z => (z + s)⁻¹, fun z hz => ?_, by simp⟩
  --> z : ℂ;  hz : 1 / 1000 ≤ z.re
  --> ⊢ DifferentiableAt ℂ (fun z => (z + ↑s)⁻¹) z ∧ ‖(fun z => (z + ↑s)⁻¹) z‖ ≤ (1 / 1000 + s)⁻¹
  have p : 1 / 1000 + s ≤ (z + s).re := by simpa using hz
  exact ⟨.inv (by fun_prop) (Complex.ne_zero_of_re_pos (by linarith)), by
    --> ⊢ ‖(fun z => (z + ↑s)⁻¹) z‖ ≤ (1 / 1000 + s)⁻¹
    rw [norm_inv]; /-> ⊢ ‖z + ↑s‖⁻¹ ≤ (1 / 1000 + s)⁻¹ -/ exact inv_anti₀ (by positivity) (p.trans (Complex.re_le_norm _))⟩
lemma Ext.frac {s : ℝ} (hs : 0 ≤ s) : Ext (fun y => y / (y + s)) 1 := by
  refine ⟨fun z => z / (z + s), fun z hz => ⟨.div (by fun_prop) (by fun_prop) (Complex.ne_zero_of_re_pos (by simp; linarith)), ?_⟩, by simp⟩
  --> z : ℂ;  hz : 1 / 1000 ≤ z.re  ⊢ ‖(fun z => z / (z + ↑s)) z‖ ≤ 1
  rw [norm_div]; refine div_le_one_of_le₀ (le_of_sq_le_sq ?_ (norm_nonneg _)) (norm_nonneg _)
  --> ⊢ ‖z‖ ^ 2 ≤ ‖z + ↑s‖ ^ 2
  simp [Complex.sq_norm, Complex.normSq_apply]; /-> ⊢ z.re * z.re ≤ (z.re + s) * (z.re + s) -/ nlinarith
lemma Ext.rep : Ext (fun y => 1 / √y ^ 3) 1000000 := by
  refine ⟨fun z => z ^ ((-(3 / 2) : ℝ) : ℂ), fun z hz => ⟨differentiableAt_id.cpow_const (.inl (by simp; linarith)), ?_⟩, fun y hy => ?_⟩
  --> z : ℂ;  hz : 1 / 1000 ≤ z.re  ⊢ ‖(fun z => z ^ ↑(-(3 / 2))) z‖ ≤ 1000000
  · rw [Complex.norm_cpow_real]
    --> ⊢ ‖z‖ ^ (-(3 / 2)) ≤ 1000000
    refine (Real.rpow_le_rpow_of_nonpos (by simp) (hz.trans z.re_le_norm) (by norm_num)).trans
      ((Real.rpow_le_rpow_of_exponent_ge (z := -2) (by simp) (by norm_num) (by norm_num)).trans (by norm_num))
  --> y : ℝ;  hy : 0 < y  ⊢ (fun z => z ^ ↑(-(3 / 2))) ↑y = ↑((fun y => 1 / √y ^ 3) y)
  · dsimp only
    --> ⊢ ↑y ^ ↑(-(3 / 2)) = ↑(1 / √y ^ 3)
    rw [← Complex.ofReal_cpow hy.le, Real.rpow_neg hy.le, Real.rpow_div_two_eq_sqrt _ hy.le]; /-> ⊢ ↑(√y ^ 3)⁻¹ = ↑(1 / √y ^ 3) -/ simp
end

lemma factor_le {x a y b : ℝ} (hx : 1 / 1000 < x) (ha : 1 / 1000 < a) (h1 : a ≤ y) (h2 : y ≤ b) :
    factor x y ≤ max (factor x a) (factor x b) := by
  unfold factor
  --> ⊢ |y - x| / (y + x - 2 / 1000) ≤ max (|a - x| / (a + x - 2 / 1000)) (|b - x| / (b + x - 2 / 1000))
  rcases le_total x y with h | h
  --> h : x ≤ y
  · refine le_max_of_le_right ?_
    --> ⊢ |y - x| / (y + x - 2 / 1000) ≤ |b - x| / (b + x - 2 / 1000)
    rw [abs_of_nonneg (by linarith), abs_of_nonneg (by linarith), div_le_div_iff₀ (by linarith) (by linarith)]; /-> ⊢ (y - x) * (b + x - 2 / 1000) ≤ (b - x) * (y + x - 2 / 1000) -/ nlinarith
  --> h : y ≤ x
  · refine le_max_of_le_left ?_
    --> ⊢ |y - x| / (y + x - 2 / 1000) ≤ |a - x| / (a + x - 2 / 1000)
    rw [abs_of_nonpos (by linarith), abs_of_nonpos (by linarith), div_le_div_iff₀ (by linarith) (by linarith)]; /-> ⊢ -(y - x) * (a + x - 2 / 1000) ≤ -(a - x) * (y + x - 2 / 1000) -/ nlinarith

def Grid (k : ℕ) : Prop := 0 < zeta k ∧ 0 < lebesgue k ∧ 1 / 1000 < cut k 0 ∧
  (∀ l < nodes k, 1 / 1000 < node k l ∧ ∀ j < l, node k j < node k l) ∧ (∀ c < cuts k, cut k c < cut k (c + 1) ∧ strain k c ≤ 1) ∧
  1 ≤ zeta k * Real.exp (rate k * cut k (cuts k)) ∧
  2 * ∑ l ∈ range (nodes k), cardinal k l ≤ lebesgue k * Real.exp (rate k * cut k (cuts k))

lemma Grid.pos {k l : ℕ} (h : Grid k) (hl : l < nodes k) : 0 < node k l := by linarith [(h.2.2.2.1 l hl).1]

theorem Grid.bound {k : ℕ} (h : Grid k) (hκ : 0 ≤ kappa) {f M η} (hf : Ext f M) (hη : 0 ≤ η)
    (small : ∀ l < nodes k, |f (node k l)| ≤ η * growth k l) {y : ℝ} (hy : cut k 0 ≤ y) :
    |f y| ≤ everywhere k M η * Real.exp (rate k * y) := by
  have hr : 0 ≤ rate k := by unfold rate; /-> ⊢ 0 ≤ if k = 0 then kappa else if k = 1 then 4 * kappa else if k = 2 then 9 * kappa else 1 / 8 -/ split_ifs <;> positivity
  obtain ⟨hζ, hL, h0, hx, hc, t1, t2⟩ := h
  --> hζ : 0 < zeta k;  hL : 0 < lebesgue k;  h0 : 1 / 1000 < cut k 0
  --> hx : ∀ l < nodes k, 1 / 1000 < node k l ∧ ∀ j < l, node k j < node k l
  --> hc : ∀ c < cuts k, cut k c < cut k (c + 1) ∧ strain k c ≤ 1
  --> t1 : 1 ≤ zeta k * Real.exp (rate k * cut k (cuts k))
  --> t2 : 2 * ∑ l ∈ range (nodes k), cardinal k l ≤ lebesgue k * Real.exp (rate k * cut k (cuts k))
  obtain ⟨F, hF, e⟩ := hf
  --> F : ℂ → ℂ;  hF : Hol F M;  e : ∀ (y : ℝ), 0 < y → F ↑y = ↑(f y)
  have hM : 0 ≤ M := (norm_nonneg _).trans (hF 1 (by norm_num)).2
  have py := h0.trans_le hy
  --> py : 1 / 1000 < y
  have main (U : ℕ → ℝ) (hU : ∀ l < nodes k, ‖bl (node k l) y‖ ≤ U l) {a} (ha : a ≤ y)
      (a1 : ∏ l ∈ range (nodes k), U l ≤ zeta k * Real.exp (rate k * a))
      (a2 : 2 * ∑ l ∈ range (nodes k), cardinal k l * ∏ j ∈ (range (nodes k)).erase l, U j ≤ lebesgue k * Real.exp (rate k * a)) :
      |f y| ≤ everywhere k M η * Real.exp (rate k * y) := by
    have s := hF.sample (node k) (nodes k) hx (z := y) py.le
    --> s : ‖F ↑y‖ ≤ M * ∏ l ∈ range (nodes k), ‖bl (node k l) ↑y‖ + 2 * ∑ l ∈ range (nodes k), (‖F ↑(node k l)‖ / ∏ j ∈ (range (nodes k)).erase l, ‖bl (node k j) ↑(node k l)‖) * ∏ j ∈ (range (nodes k)).erase l, ‖bl (node k j) ↑y‖
    rw [e y (by linarith), Complex.norm_real] at s
    --> s : ‖f y‖ ≤ M * ∏ l ∈ range (nodes k), ‖bl (node k l) ↑y‖ + 2 * ∑ l ∈ range (nodes k), (‖F ↑(node k l)‖ / ∏ j ∈ (range (nodes k)).erase l, ‖bl (node k j) ↑(node k l)‖) * ∏ j ∈ (range (nodes k)).erase l, ‖bl (node k j) ↑y‖
    grw [ha] at a1 a2
    --> a1 : ∏ l ∈ range (nodes k), U l ≤ zeta k * Real.exp (rate k * y)
    --> a2 : … ≤ lebesgue k * Real.exp (rate k * y)
    refine s.trans (le_trans (b := M * ∏ l ∈ range (nodes k), U l +
      2 * ∑ l ∈ range (nodes k), η * cardinal k l * ∏ j ∈ (range (nodes k)).erase l, U j) ?_ ?_)
    --> ⊢ M * ∏ l ∈ range (nodes k), ‖bl (node k l) ↑y‖ + 2 * ∑ l ∈ range (nodes k), (‖F ↑(node k l)‖ / ∏ j ∈ (range (nodes k)).erase l, ‖bl (node k j) ↑(node k l)‖) * ∏ j ∈ (range (nodes k)).erase l, ‖bl (node k j) ↑y‖ ≤ M * ∏ l ∈ range (nodes k), U l + 2 * ∑ l ∈ range (nodes k), η * cardinal k l * ∏ j ∈ (range (nodes k)).erase l, U j
    · have c (l) (hl : l < nodes k) : ‖F (node k l)‖ / (∏ j ∈ (range (nodes k)).erase l, ‖bl (node k j) (node k l)‖) ≤ η * cardinal k l := by
        rw [e _ (by linarith [(hx l hl).1]), Complex.norm_real, Real.norm_eq_abs]
        --> ⊢ |f (node k l)| / ∏ j ∈ (range (nodes k)).erase l, ‖bl (node k j) ↑(node k l)‖ ≤ η * cardinal k l
        grw [small l hl]
        --> ⊢ η * growth k l / ∏ j ∈ (range (nodes k)).erase l, ‖bl (node k j) ↑(node k l)‖ ≤ η * cardinal k l
        rw [cardinal, mul_div_assoc, ← prod_erase (range (nodes k)) (f := fun j => if j = l then _ else _) (a := l) (by simp)]
        --> ⊢ η * (growth k l / …) ≤ η * (growth k l / ∏ x ∈ (range (nodes k)).erase l, if x = l then 1 else factor (node k x) (node k l))
        refine le_of_eq (congrArg _ (congrArg _ (prod_congr rfl fun j hj => ?_)))
        --> j : ℕ;  hj : j ∈ (range (nodes k)).erase l
        --> ⊢ ‖bl (node k j) ↑(node k l)‖ = if j = l then 1 else factor (node k j) (node k l)
        simp only [mem_erase, mem_range] at hj
        --> hj : j ≠ l ∧ j < nodes k
        rw [if_neg hj.1, bl_real (hx j hj.2).1 (hx l hl).1]
      gcongr M * ∏ l ∈ _, ?_ + 2 * ∑ l ∈ _, ?_ with l hl l hl
      --> l : ℕ;  hl : l ∈ range (nodes k)  ⊢ ‖bl (node k l) ↑y‖ ≤ U l
      · exact hU l (mem_range.1 hl)
      --> l : ℕ;  hl : l ∈ range (nodes k)
      --> ⊢ (‖F ↑(node k l)‖ / ∏ j ∈ (range (nodes k)).erase l, ‖bl (node k j) ↑(node k l)‖) * ∏ j ∈ (range (nodes k)).erase l, ‖bl (node k j) ↑y‖ ≤ η * cardinal k l * ∏ j ∈ (range (nodes k)).erase l, U j
      · exact mul_le_mul (c l (mem_range.1 hl)) (prod_le_prod (by simp) fun j hj => hU j (mem_range.1 (mem_of_mem_erase hj)))
          (by positivity) (le_trans (by positivity) (c l (mem_range.1 hl)))
    --> ⊢ M * ∏ l ∈ range (nodes k), U l + 2 * ∑ l ∈ range (nodes k), η * cardinal k l * ∏ j ∈ (range (nodes k)).erase l, U j ≤ …
    · simp only [mul_assoc, ← mul_sum, everywhere]
      --> ⊢ M * ∏ l ∈ range (nodes k), U l + 2 * (η * ∑ i ∈ range (nodes k), cardinal k i * ∏ l ∈ (range (nodes k)).erase i, U l) ≤ (M * zeta k + η * lebesgue k) * Real.exp (rate k * y)
      linarith [mul_le_mul_of_nonneg_left a1 hM, mul_le_mul_of_nonneg_left a2 hη]
  have find (n) (hn : n ≤ cuts k) : (1 / 1000 < cut k n ∧ cut k n ≤ y) ∨ ∃ c < cuts k, (1 / 1000 < cut k c ∧ cut k c ≤ y) ∧ y ≤ cut k (c + 1) := by
    induction n with
    --> hn : 0 ≤ cuts k
    --> ⊢ 1 / 1000 < cut k 0 ∧ cut k 0 ≤ y ∨ ∃ c < cuts k, (1 / 1000 < cut k c ∧ cut k c ≤ y) ∧ y ≤ cut k (c + 1)
    | zero => exact .inl ⟨h0, hy⟩
    | succ n ih =>
      --> ih : n ≤ cuts k → 1 / 1000 < cut k n ∧ cut k n ≤ y ∨ ∃ c < cuts k, (1 / 1000 < cut k c ∧ cut k c ≤ y) ∧ y ≤ cut k (c + 1)
      --> hn : n + 1 ≤ cuts k  ⊢ 1 / 1000 < cut k (n + 1) ∧ cut k (n + 1) ≤ y ∨ …
      rcases ih (by omega) with a | a
      --> a : 1 / 1000 < cut k n ∧ cut k n ≤ y
      · exact (le_total (cut k (n + 1)) y).imp (fun b => ⟨a.1.trans (hc n hn).1, b⟩) fun b => ⟨n, hn, a, b⟩
      --> a : ∃ c < cuts k, (1 / 1000 < cut k c ∧ cut k c ≤ y) ∧ y ≤ cut k (c + 1)
      · exact .inr a
  rcases find _ le_rfl with a | ⟨c, lt, ⟨a0, a1⟩, a2⟩
  --> a : 1 / 1000 < cut k (cuts k) ∧ cut k (cuts k) ≤ y
  · exact main (fun _ => 1) (fun l hl => (bl_hol (hx l hl).1 y py.le).2) a.2 (by simpa) (by simpa)
  --> c : ℕ;  lt : c < cuts k;  a2 : y ≤ cut k (c + 1);  a0 : 1 / 1000 < cut k c;  a1 : cut k c ≤ y
  obtain ⟨b, s⟩ := hc c lt
  --> b : cut k c < cut k (c + 1);  s : strain k c ≤ 1
  simp only [strain, max_le_iff, div_le_one hζ, div_le_one hL] at s
  --> s : (∏ x ∈ range (nodes k), max (factor (node k x) (cut k c)) (factor (node k x) (cut k (c + 1)))) / Real.exp (rate k * cut k c) ≤ zeta k ∧ 2 * ((∏ x ∈ range (nodes k), max (factor (node k x) (cut k c)) (factor (node k x) (cut k (c + 1)))) / Real.exp (rate k * cut k c)) * ∑ x ∈ range (nodes k), cardinal k x / max (factor (node k x) (cut k c)) (factor (node k x) (cut k (c + 1))) ≤ lebesgue k
  refine main (fun l => max (factor (node k l) (cut k c)) (factor (node k l) (cut k (c + 1))))
    (fun l hl => (bl_real (hx l hl).1 py).trans_le (factor_le (hx l hl).1 a0 a1 a2)) a1 ((div_le_iff₀ (Real.exp_pos _)).1 s.1) ?_
  --> ⊢ 2 * ∑ l ∈ range (nodes k), cardinal k l * ∏ j ∈ (range (nodes k)).erase l, max (factor (node k j) (cut k c)) (factor (node k j) (cut k (c + 1))) ≤ lebesgue k * Real.exp (rate k * cut k c)
  grw [← s.2]
  --> ⊢ … ≤ (2 * ((∏ x ∈ range (nodes k), max (factor (node k x) (cut k c)) (factor (node k x) (cut k (c + 1)))) / Real.exp (rate k * cut k c)) * ∑ x ∈ range (nodes k), cardinal k x / max (factor (node k x) (cut k c)) (factor (node k x) (cut k (c + 1)))) * Real.exp (rate k * cut k c)
  simp only [mul_sum, sum_mul]
  --> ⊢ ∑ i ∈ range (nodes k), 2 * (cardinal k i * ∏ j ∈ (range (nodes k)).erase i, …) ≤ ∑ i ∈ range (nodes k), 2 * ((∏ j ∈ range (nodes k), max (factor (node k j) (cut k c)) (factor (node k j) (cut k (c + 1)))) / Real.exp (rate k * cut k c)) * (cardinal k i / max (factor (node k i) (cut k c)) (factor (node k i) (cut k (c + 1)))) * Real.exp (rate k * cut k c)
  refine (sum_congr rfl fun l hl => ?_).le
  --> l : ℕ;  hl : l ∈ range (nodes k)
  --> ⊢ 2 * (cardinal k l * ∏ j ∈ (range (nodes k)).erase l, …) = … * (cardinal k l / max (factor (node k l) (cut k c)) (factor (node k l) (cut k (c + 1)))) * Real.exp (rate k * cut k c)
  have x0 := (hx l (mem_range.1 hl)).1
  --> x0 : 1 / 1000 < node k l
  have : 0 < max (factor (node k l) (cut k c)) (factor (node k l) (cut k (c + 1))) := by
    by_cases e : cut k c = node k l
    --> e : cut k c = node k l
    · exact lt_max_of_lt_right (div_pos (abs_pos_of_pos (by linarith)) (by linarith))
    --> e : ¬cut k c = node k l
    · exact lt_max_of_lt_left (div_pos (abs_sub_pos.2 e) (by linarith))
  rw [← mul_prod_erase _ _ hl]; /-> ⊢ … = 2 * ((… * ∏ x ∈ (range (nodes k)).erase l, max (factor (node k x) (cut k c)) (factor (node k x) (cut k (c + 1)))) / Real.exp (rate k * cut k c)) * (cardinal k l / max (factor (node k l) (cut k c)) (factor (node k l) (cut k (c + 1)))) * Real.exp (rate k * cut k c) -/ field_simp

end Dip
end

/-! ## The cubature is nearly exact on every Gaussian -/
noncomputable section
namespace Dip
open MeasureTheory Finset Numerics

structure RuleFacts : Prop where
  grid : ∀ k < 4, Grid k
  signs : 0 ≤ kappa ∧ 0 ≤ hankelMost ∧ cut 0 0 ≤ 97 / 300 ∧ cut 1 0 ≤ 97 / 600 ∧ cut 2 0 ≤ 97 / 900 ∧ cut 3 0 ≤ a2 ∧
    (∀ i < 5, 0 ≤ tol i) ∧ (∀ i < n, 0 ≤ beta i) ∧ (∀ p < m, 0 ≤ sNode p) ∧ (∀ l < L, 0 ≤ gamma l) ∧
    ∀ t < Q, 0 ≤ tNode t ∧ 0 ≤ tWeight t ∧ ∑ p ∈ range m, |hankel p t| ≤ hankelMost
  one : ∀ t < Q, ∀ l < nodes 0, |transformed l t - Real.exp (-(tNode t / node 0 l)) / node 0 l| ≤ tol 0 * growth 0 l
  two : ∀ j < nodes 1, ∀ l < nodes 0,
    |∑ t ∈ range Q, decayT j t * transformed l t - node 1 j / (node 1 j + node 0 l)| ≤ tol 1 * growth 1 j * growth 0 l
  three : ∀ l < nodes 2, |(∑ t ∈ range Q, tWeight t * Real.exp (-(tNode t / node 2 l))) / node 2 l - 1| ≤ tol 2 * growth 2 l
  fits : ∀ l < nodes 3, |fit 0 (node 3 l) - 1 / √(node 3 l) ^ 3| ≤ tol 3 * growth 3 l ∧
    |(fit 1 (node 3 l) - (node 3 l - a2) * Real.exp (-(1 / 200 * node 3 l))) / (node 3 l + 100)| ≤ tol 4 * growth 3 l

def Lam (t : ℕ) (A : ℝ) : ℝ := ∑ p ∈ range m, hankel p t * Real.exp (-(sNode p * A))
def hat (t : ℕ) (A : ℝ) : ℝ := Real.exp (-(tNode t / A)) / A

lemma nonneg_of_bound {a e x : ℝ} (h : |a| ≤ e * Real.exp x) : 0 ≤ e :=
  nonneg_of_mul_nonneg_left ((abs_nonneg _).trans h) (Real.exp_pos _)

namespace RuleFacts
variable (h : RuleFacts)
include h

lemma ext_lam {t} (ht : t < Q) : Ext (Lam t) hankelMost := by
  obtain ⟨-, -, -, -, -, -, -, -, hs, -, hq⟩ := h.signs
  --> hs : ∀ p < m, 0 ≤ sNode p
  --> hq : ∀ t < Q, 0 ≤ tNode t ∧ 0 ≤ tWeight t ∧ ∑ p ∈ range m, |hankel p t| ≤ hankelMost
  exact (Ext.sum m fun p hp => (Ext.const (hankel p t)).mul (.exp (hs p hp))).mono (fun _ => rfl) (by simpa using (hq t ht).2.2)

lemma err1 {t A} (ht : t < Q) (hA : 97 / 300 ≤ A) : |Lam t A - hat t A| ≤ error1 * Real.exp (kappa * A) := by
  obtain ⟨hκ, -, c0, -, -, -, tl, -, -, -, hq⟩ := h.signs
  --> hκ : 0 ≤ kappa;  c0 : cut 0 0 ≤ 97 / 300;  tl : ∀ i < 5, 0 ≤ tol i
  --> hq : ∀ t < Q, 0 ≤ tNode t ∧ 0 ≤ tWeight t ∧ ∑ p ∈ range m, |hankel p t| ≤ hankelMost
  exact (h.grid 0 (by simp)).bound (f := fun A => Lam t A - hat t A) hκ ((h.ext_lam ht).sub
    (((Ext.exp_inv (hq t ht).1).mul (.inv le_rfl)).mono (by simp [hat, div_eq_mul_inv]) (by simp))) (tl 0 (by simp)) (h.one t ht) (c0.trans hA)

lemma err2 {A Z} (hA : 97 / 300 ≤ A) (hZ : 97 / 600 ≤ Z) :
    |∑ t ∈ range Q, tWeight t * Real.exp (-(tNode t / Z)) * Lam t A - Z / (Z + A)| ≤ error2 * Real.exp (kappa * (A + 4 * Z)) := by
  obtain ⟨hκ, hM, c0, c1, -, -, tl, -, -, -, hq⟩ := h.signs
  --> hκ : 0 ≤ kappa;  hM : 0 ≤ hankelMost;  c0 : cut 0 0 ≤ 97 / 300;  c1 : cut 1 0 ≤ 97 / 600
  --> tl : ∀ i < 5, 0 ≤ tol i
  --> hq : ∀ t < Q, 0 ≤ tNode t ∧ 0 ≤ tWeight t ∧ ∑ p ∈ range m, |hankel p t| ≤ hankelMost
  have g0 := h.grid 0 (by simp); have g1 := h.grid 1 (by simp); have t1 := tl 1 (by simp)
  --> g0 : Grid 0;  g1 : Grid 1;  t1 : 0 ≤ tol 1
  have hw : 0 ≤ weights := sum_nonneg fun t ht => (hq t (mem_range.1 ht)).2.1
  have z0 := g0.1; have z1 := g1.1; have l0 := g0.2.1
  --> z0 : 0 < zeta 0;  z1 : 0 < zeta 1;  l0 : 0 < lebesgue 0
  refine (g1.bound (f := fun Z => ∑ t ∈ range Q, tWeight t * Real.exp (-(tNode t / Z)) * Lam t A - Z / (Z + A))
    (M := weights * hankelMost + 1) (η := everywhere 0 (weights * hankelMost + 1) (tol 1) * Real.exp (kappa * A)) hκ ?_
    (by unfold everywhere; positivity) (fun j hj => ?_) (c1.trans hZ)).trans ?_
  --> ⊢ Ext (fun Z => …) (weights * hankelMost + 1)
  · rw [weights, sum_mul]
    --> ⊢ Ext … (∑ i ∈ range Q, tWeight i * hankelMost + 1)
    refine .sub (.sum _ fun t ht => (((Ext.const _).mul (.exp_inv (hq t ht).1)).mul (.const _)).mono (fun _ => rfl) ?_) (.frac (by linarith))
    --> t : ℕ;  ht : t < Q  ⊢ |tWeight t| * 1 * |Lam t A| ≤ tWeight t * hankelMost
    obtain ⟨F, a, b⟩ := h.ext_lam ht
    --> F : ℂ → ℂ;  a : Hol F hankelMost;  b : ∀ (y : ℝ), 0 < y → F ↑y = ↑(Lam t y)
    have := (a A (by simp; linarith)).2
    --> this : ‖F ↑A‖ ≤ hankelMost
    rw [b A (by linarith), Complex.norm_real] at this
    --> this : ‖Lam t A‖ ≤ hankelMost
    rw [mul_one, abs_of_nonneg (hq t ht).2.1]; /-> ⊢ tWeight t * |Lam t A| ≤ tWeight t * hankelMost -/ exact mul_le_mul_of_nonneg_left this (hq t ht).2.1
  --> j : ℕ;  hj : j < nodes 1
  --> ⊢ |∑ t ∈ range Q, tWeight t * Real.exp (-(tNode t / node 1 j)) * Lam t A - node 1 j / (node 1 j + A)| ≤ everywhere 0 (weights * hankelMost + 1) (tol 1) * Real.exp (kappa * A) * growth 1 j
  · have p := g1.pos hj
    --> p : 0 < node 1 j
    have gr : 1 ≤ growth 1 j := Real.one_le_exp (by simp [rate]; /-> ⊢ 0 ≤ 4 * kappa * node 1 j -/ positivity)
    refine (g0.bound (f := fun A => ∑ t ∈ range Q, tWeight t * Real.exp (-(tNode t / node 1 j)) * Lam t A - node 1 j / (node 1 j + A))
      (M := weights * hankelMost + 1) hκ ?_ (by positivity) (h.two j hj) (c0.trans hA)).trans ?_
    --> ⊢ Ext (fun A => …) (weights * hankelMost + 1)
    · rw [weights, sum_mul]
      --> ⊢ Ext … (∑ i ∈ range Q, tWeight i * hankelMost + 1)
      refine .sub (.sum _ fun t ht => ((Ext.const _).mul (h.ext_lam ht)).mono (fun _ => rfl) ?_)
        (((Ext.const (node 1 j)).mul (.inv p.le)).mono (fun _ => by ring) ?_)
      --> t : ℕ;  ht : t < Q
      --> ⊢ |tWeight t * Real.exp (-(tNode t / node 1 j))| * hankelMost ≤ tWeight t * hankelMost
      · obtain ⟨a, b, -⟩ := hq t ht
        --> a : 0 ≤ tNode t;  b : 0 ≤ tWeight t
        rw [abs_of_nonneg (by positivity)]; gcongr
        --> ⊢ tWeight t * Real.exp (-(tNode t / node 1 j)) ≤ tWeight t
        exact mul_le_of_le_one_right b (by simp; /-> ⊢ 0 ≤ tNode t / node 1 j -/ positivity)
      --> ⊢ |node 1 j| * (1 / 1000 + node 1 j)⁻¹ ≤ 1
      · rw [abs_of_pos p, mul_inv_le_iff₀ (by positivity)]; /-> ⊢ node 1 j ≤ 1 * (1 / 1000 + node 1 j) -/ linarith
    --> ⊢ everywhere 0 (weights * hankelMost + 1) (tol 1 * growth 1 j) * Real.exp (rate 0 * A) ≤ …
    · simp only [everywhere, rate, if_true]
      --> ⊢ ((weights * hankelMost + 1) * zeta 0 + tol 1 * growth 1 j * lebesgue 0) * Real.exp (kappa * A) ≤ ((weights * hankelMost + 1) * zeta 0 + tol 1 * lebesgue 0) * Real.exp (kappa * A) * growth 1 j
      linarith [mul_le_mul_of_nonneg_left gr (show 0 ≤ (weights * hankelMost + 1) * zeta 0 * Real.exp (kappa * A) by positivity)]
  --> ⊢ everywhere 1 (weights * hankelMost + 1) (everywhere 0 (weights * hankelMost + 1) (tol 1) * Real.exp (kappa * A)) * Real.exp (rate 1 * Z) ≤ …
  · rw [mul_add, Real.exp_add, ← mul_assoc, show rate 1 * Z = kappa * (4 * Z) by simp [rate]; /-> ⊢ 4 * kappa * Z = kappa * (4 * Z) -/ ring]
    --> ⊢ … * Real.exp (kappa * (4 * Z)) ≤ error2 * Real.exp (kappa * A) * Real.exp (kappa * (4 * Z))
    gcongr ?_ * _
    --> ⊢ … ≤ error2 * Real.exp (kappa * A)
    simp only [error2, everywhere]
    --> ⊢ (weights * hankelMost + 1) * zeta 1 + ((weights * hankelMost + 1) * zeta 0 + tol 1 * lebesgue 0) * Real.exp (kappa * A) * lebesgue 1 ≤ ((weights * hankelMost + 1) * zeta 1 + ((weights * hankelMost + 1) * zeta 0 + tol 1 * lebesgue 0) * lebesgue 1) * Real.exp (kappa * A)
    linarith [mul_le_mul_of_nonneg_left (Real.one_le_exp (show 0 ≤ kappa * A by positivity)) (show 0 ≤ (weights * hankelMost + 1) * zeta 1 by positivity)]

lemma err3 {Z} (hZ : 97 / 900 ≤ Z) : |(∑ t ∈ range Q, tWeight t * Real.exp (-(tNode t / Z))) / Z - 1| ≤ error3 * Real.exp (kappa * (9 * Z)) := by
  obtain ⟨hκ, -, -, -, c2, -, tl, -, -, -, hq⟩ := h.signs
  --> hκ : 0 ≤ kappa;  c2 : cut 2 0 ≤ 97 / 900;  tl : ∀ i < 5, 0 ≤ tol i
  --> hq : ∀ t < Q, 0 ≤ tNode t ∧ 0 ≤ tWeight t ∧ ∑ p ∈ range m, |hankel p t| ≤ hankelMost
  rw [show kappa * (9 * Z) = rate 2 * Z by simp [rate]; /-> ⊢ kappa * (9 * Z) = 9 * kappa * Z -/ ring]
  --> ⊢ |(∑ t ∈ range Q, tWeight t * Real.exp (-(tNode t / Z))) / Z - 1| ≤ error3 * Real.exp (rate 2 * Z)
  refine (h.grid 2 (by simp)).bound (f := fun Z => (∑ t ∈ range Q, tWeight t * Real.exp (-(tNode t / Z))) / Z - 1) hκ ?_ (tl 2 (by simp)) h.three (c2.trans hZ)
  --> ⊢ Ext (fun Z => (∑ t ∈ range Q, tWeight t * Real.exp (-(tNode t / Z))) / Z - 1) (weights * 1000 + 1)
  refine (((Ext.sum Q fun t ht => (Ext.const (tWeight t)).mul (.exp_inv (hq t ht).1)).mul (.inv le_rfl)).sub (.const 1)).mono (by simp [div_eq_mul_inv]) ?_
  --> ⊢ (∑ i ∈ range Q, |tWeight i| * 1) * (1 / 1000 + 0)⁻¹ + |1| ≤ weights * 1000 + 1
  simpa [weights] using (sum_congr rfl fun t ht => abs_of_nonneg (hq t (mem_range.1 ht)).2.1).le

lemma err {A B C} (hA : 97 / 300 ≤ A) (hB : 97 / 300 ≤ B) (hC : 97 / 300 ≤ C) :
    |∑ t ∈ range Q, tWeight t / 3 * (Lam t A * Lam t B * Lam t C) - 1 / (3 * (A * B + B * C + C * A))|
      ≤ ruleError * Real.exp (kappa * (A + B + C - 1)) := by
  obtain ⟨hκ, -, -, -, -, -, -, -, -, -, hq⟩ := h.signs
  --> hκ : 0 ≤ kappa;  hq : ∀ t < Q, 0 ≤ tNode t ∧ 0 ≤ tWeight t ∧ ∑ p ∈ range m, |hankel p t| ≤ hankelMost
  have two {A B C} (hA : 97 / 300 ≤ A) (hB : 97 / 300 ≤ B) (hC : 97 / 300 ≤ C) {S P} (hS : A + B + C = S) (hP : A * B + B * C + C * A = P) :
      |∑ t ∈ range Q, tWeight t / 3 * (Lam t A * hat t B * hat t C) - 1 / (3 * P)| ≤ 10 / 3 * (error2 * Real.exp (kappa * S)) := by
    subst hS hP
    --> ⊢ |… - 1 / (3 * (A * B + B * C + C * A))| ≤ 10 / 3 * (error2 * Real.exp (kappa * (A + B + C)))
    have e := h.err2 hA (Z := B * C / (B + C)) (by rw [le_div_iff₀ (by positivity)]; /-> ⊢ 97 / 600 * (B + C) ≤ B * C -/ nlinarith)
    --> e : |∑ t ∈ range Q, tWeight t * Real.exp (-(tNode t / (B * C / (B + C)))) * Lam t A - B * C / (B + C) / (B * C / (B + C) + A)| ≤ error2 * Real.exp (kappa * (A + 4 * (B * C / (B + C))))
    have e0 := nonneg_of_bound e
    --> e0 : 0 ≤ error2
    have : 4 * (B * C / (B + C)) ≤ B + C := by rw [← mul_div_assoc, div_le_iff₀ (by positivity)]; /-> ⊢ 4 * (B * C) ≤ (B + C) * (B + C) -/ nlinarith [sq_nonneg (B - C)]
    grw [this, ← add_assoc] at e
    --> e : … ≤ error2 * Real.exp (kappa * (A + B + C))
    have k : |1 / (3 * B * C)| ≤ 10 / 3 := by rw [abs_of_pos (by positivity), div_le_iff₀ (by positivity)]; /-> ⊢ 1 ≤ 10 / 3 * (3 * B * C) -/ nlinarith
    grw [← k, ← e, ← abs_mul, mul_sub, mul_sum]
    --> ⊢ … ≤ |∑ i ∈ range Q, 1 / (3 * B * C) * (tWeight i * Real.exp (-(tNode i / (B * C / (B + C)))) * Lam i A) - 1 / (3 * B * C) * (B * C / (B + C) / (B * C / (B + C) + A))|
    refine le_of_eq (congrArg _ (congrArg₂ _ (sum_congr rfl fun t _ => ?_) (by field_simp; /-> ⊢ B * C + A * (B + C) = B * (A + C) + A * C -/ ring)))
    --> t : ℕ;  x✝ : t ∈ range Q
    --> ⊢ … = 1 / (3 * B * C) * (tWeight t * Real.exp (-(tNode t / (B * C / (B + C)))) * Lam t A)
    rw [show -(tNode t / (B * C / (B + C))) = -(tNode t / B) + -(tNode t / C) by field_simp; ring, Real.exp_add, hat, hat]; /-> ⊢ tWeight t / 3 * (Lam t A * (Real.exp (-(tNode t / B)) / B) * (Real.exp (-(tNode t / C)) / C)) = 1 / (3 * B * C) * (tWeight t * (Real.exp (-(tNode t / B)) * Real.exp (-(tNode t / C))) * Lam t A) -/ ring
  have three : |∑ t ∈ range Q, tWeight t / 3 * (hat t A * hat t B * hat t C) - 1 / (3 * (A * B + B * C + C * A))|
      ≤ 3 / 2 * (error3 * Real.exp (kappa * (A + B + C))) := by
    have e := h.err3 (Z := A * B * C / (A * B + B * C + C * A)) (by
      --> ⊢ 97 / 900 ≤ A * B * C / (A * B + B * C + C * A)
      rw [le_div_iff₀ (by positivity)]
      --> ⊢ 97 / 900 * (A * B + B * C + C * A) ≤ A * B * C
      linarith [mul_le_mul_of_nonneg_left hA (show 0 ≤ B * C by positivity), mul_le_mul_of_nonneg_left hB (show 0 ≤ A * C by positivity),
        mul_le_mul_of_nonneg_left hC (show 0 ≤ A * B by positivity)])
    --> e : |(∑ t ∈ range Q, tWeight t * Real.exp (-(tNode t / (A * B * C / (A * B + B * C + C * A))))) / (A * B * C / (A * B + B * C + C * A)) - 1| ≤ error3 * Real.exp (kappa * (9 * (A * B * C / (A * B + B * C + C * A))))
    have e0 := nonneg_of_bound e
    --> e0 : 0 ≤ error3
    have : 9 * (A * B * C / (A * B + B * C + C * A)) ≤ A + B + C := by
      rw [← mul_div_assoc, div_le_iff₀ (by positivity)]
      --> ⊢ 9 * (A * B * C) ≤ (A + B + C) * (A * B + B * C + C * A)
      linarith [show 0 ≤ A * (B - C) ^ 2 + B * (A - C) ^ 2 + C * (A - B) ^ 2 by positivity]
    grw [this] at e
    --> e : … ≤ error3 * Real.exp (kappa * (A + B + C))
    have k : |1 / (3 * (A * B + B * C + C * A))| ≤ 3 / 2 := by
      rw [abs_of_pos (by positivity), div_le_iff₀ (by positivity)]; grw [← hA, ← hB, ← hC]; /-> ⊢ 1 ≤ 3 / 2 * (3 * (97 / 300 * (97 / 300) + 97 / 300 * (97 / 300) + 97 / 300 * (97 / 300))) -/ norm_num
    grw [← k, ← e, ← abs_mul, mul_sub, sum_div, mul_sum]
    --> ⊢ … ≤ |∑ i ∈ range Q, 1 / (3 * (A * B + B * C + C * A)) * (tWeight i * Real.exp (-(tNode i / (A * B * C / (A * B + B * C + C * A)))) / (A * B * C / (A * B + B * C + C * A))) - 1 / (3 * (A * B + B * C + C * A)) * 1|
    refine le_of_eq (congrArg _ (congrArg₂ _ (sum_congr rfl fun t _ => ?_) (by ring)))
    --> t : ℕ;  x✝ : t ∈ range Q
    --> ⊢ … = 1 / (3 * (A * B + B * C + C * A)) * (tWeight t * Real.exp (-(tNode t / …)) / …)
    rw [show -(tNode t / (A * B * C / (A * B + B * C + C * A))) = -(tNode t / A) + -(tNode t / B) + -(tNode t / C) by field_simp; /-> ⊢ -(tNode t * (B * (A + C) + A * C)) = tNode t * (C * (-B + -A) + -(A * B)) -/ ring]
    --> ⊢ … = 1 / (3 * (A * B + B * C + C * A)) * (tWeight t * Real.exp (-(tNode t / A) + -(tNode t / B) + -(tNode t / C)) / …)
    simp only [Real.exp_add, hat]; /-> ⊢ tWeight t / 3 * (Real.exp (-(tNode t / A)) / A * (Real.exp (-(tNode t / B)) / B) * (Real.exp (-(tNode t / C)) / C)) = 1 / (3 * (A * B + B * C + C * A)) * (tWeight t * (Real.exp (-(tNode t / A)) * Real.exp (-(tNode t / B)) * Real.exp (-(tNode t / C))) / …) -/ field_simp
  have rest : |∑ t ∈ range Q, (tWeight t / 3 * (Lam t A * Lam t B * Lam t C) - tWeight t / 3 * (Lam t A * hat t B * hat t C)
      - tWeight t / 3 * (Lam t B * hat t C * hat t A) - tWeight t / 3 * (Lam t C * hat t A * hat t B) + 2 * (tWeight t / 3 * (hat t A * hat t B * hat t C)))|
      ≤ (∑ t ∈ range Q, tWeight t * (error1 ^ 2 / (tNode t + 97 / 300) + error1 ^ 3 / 3)) * Real.exp (kappa * (A + B + C)) := by
    grw [abs_sum_le_sum_abs, sum_mul]
    --> ⊢ ∑ i ∈ range Q, |tWeight i / 3 * (Lam i A * Lam i B * Lam i C) - tWeight i / 3 * (Lam i A * hat i B * hat i C) - tWeight i / 3 * (Lam i B * hat i C * hat i A) - tWeight i / 3 * (Lam i C * hat i A * hat i B) + 2 * (tWeight i / 3 * (hat i A * hat i B * hat i C))| ≤ ∑ i ∈ range Q, tWeight i * (error1 ^ 2 / (tNode i + 97 / 300) + error1 ^ 3 / 3) * Real.exp (kappa * (A + B + C))
    refine sum_le_sum fun t ht => ?_
    --> t : ℕ;  ht : t ∈ range Q
    --> ⊢ |tWeight t / 3 * (Lam t A * Lam t B * Lam t C) - tWeight t / 3 * (Lam t A * hat t B * hat t C) - tWeight t / 3 * (Lam t B * hat t C * hat t A) - tWeight t / 3 * (Lam t C * hat t A * hat t B) + 2 * (tWeight t / 3 * (hat t A * hat t B * hat t C))| ≤ tWeight t * (error1 ^ 2 / (tNode t + 97 / 300) + error1 ^ 3 / 3) * Real.exp (kappa * (A + B + C))
    rw [mem_range] at ht
    --> ht : t < Q
    obtain ⟨t0, w0, -⟩ := hq t ht
    --> t0 : 0 ≤ tNode t;  w0 : 0 ≤ tWeight t
    have hh {A} (hA : 97 / 300 ≤ A) : |hat t A| ≤ 1 / (tNode t + 97 / 300) * Real.exp (kappa * A) := by
      grw [← Real.one_le_exp (x := kappa * A) (by positivity)]
      --> ⊢ |hat t A| ≤ 1 / (tNode t + 97 / 300) * 1
      rw [hat, abs_of_pos (by positivity), Real.exp_neg]
      --> ⊢ (Real.exp (tNode t / A))⁻¹ / A ≤ 1 / (tNode t + 97 / 300) * 1
      grw [← Real.add_one_le_exp]; field_simp; /-> ⊢ tNode t * 300 + 97 ≤ (tNode t + A) * 300 -/ linarith
    have a := h.err1 ht hA; have b := h.err1 ht hB; have c := h.err1 ht hC
    --> a : |Lam t A - hat t A| ≤ error1 * Real.exp (kappa * A)
    --> b : |Lam t B - hat t B| ≤ error1 * Real.exp (kappa * B)
    --> c : |Lam t C - hat t C| ≤ error1 * Real.exp (kappa * C)
    have mul {x y z X Y Z : ℝ} (a : |x| ≤ X) (b : |y| ≤ Y) (c : |z| ≤ Z) :=
      abs_le.1 (norm_mul_le_of_le (abs_of_nonneg w0).le (norm_mul_le_of_le (norm_mul_le_of_le (a₁ := x) (a₂ := y) a b) (a₂ := z) c))
    --> mul : ∀ {x y z X Y Z : ℝ}, |x| ≤ X → |y| ≤ Y → |z| ≤ Z → -(tWeight t * (X * Y * Z)) ≤ tWeight t * (x * y * z) ∧ tWeight t * (x * y * z) ≤ tWeight t * (X * Y * Z)
    have m1 := mul a b c; have m2 := mul a b (hh hC); have m3 := mul a (hh hB) c; have m4 := mul (hh hA) b c
    --> m1 : -(tWeight t * (error1 * Real.exp (kappa * A) * (error1 * Real.exp (kappa * B)) * (error1 * Real.exp (kappa * C)))) ≤ tWeight t * ((Lam t A - hat t A) * (Lam t B - hat t B) * (Lam t C - hat t C)) ∧ tWeight t * ((Lam t A - hat t A) * (Lam t B - hat t B) * (Lam t C - hat t C)) ≤ tWeight t * (error1 * Real.exp (kappa * A) * (error1 * Real.exp (kappa * B)) * (error1 * Real.exp (kappa * C)))
    --> m2 : -(tWeight t * (error1 * Real.exp (kappa * A) * (error1 * Real.exp (kappa * B)) * (1 / (tNode t + 97 / 300) * Real.exp (kappa * C)))) ≤ tWeight t * ((Lam t A - hat t A) * (Lam t B - hat t B) * hat t C) ∧ tWeight t * ((Lam t A - hat t A) * (Lam t B - hat t B) * hat t C) ≤ tWeight t * (error1 * Real.exp (kappa * A) * (error1 * Real.exp (kappa * B)) * (1 / (tNode t + 97 / 300) * Real.exp (kappa * C)))
    --> m3 : -(tWeight t * (error1 * Real.exp (kappa * A) * (1 / (tNode t + 97 / 300) * Real.exp (kappa * B)) * (error1 * Real.exp (kappa * C)))) ≤ tWeight t * ((Lam t A - hat t A) * hat t B * (Lam t C - hat t C)) ∧ tWeight t * ((Lam t A - hat t A) * hat t B * (Lam t C - hat t C)) ≤ tWeight t * (error1 * Real.exp (kappa * A) * (1 / (tNode t + 97 / 300) * Real.exp (kappa * B)) * (error1 * Real.exp (kappa * C)))
    --> m4 : -(tWeight t * (1 / (tNode t + 97 / 300) * Real.exp (kappa * A) * (error1 * Real.exp (kappa * B)) * (error1 * Real.exp (kappa * C)))) ≤ tWeight t * (hat t A * (Lam t B - hat t B) * (Lam t C - hat t C)) ∧ tWeight t * (hat t A * (Lam t B - hat t B) * (Lam t C - hat t C)) ≤ tWeight t * (1 / (tNode t + 97 / 300) * Real.exp (kappa * A) * (error1 * Real.exp (kappa * B)) * (error1 * Real.exp (kappa * C)))
    simp only [mul_add kappa, Real.exp_add, div_eq_mul_one_div (error1 ^ 2)]
    --> ⊢ … ≤ tWeight t * (error1 ^ 2 * (1 / (tNode t + 97 / 300)) + error1 ^ 3 / 3) * (Real.exp (kappa * A) * Real.exp (kappa * B) * Real.exp (kappa * C))
    generalize 1 / (tNode t + 97 / 300) = k at *
    --> k : ℝ;  hh : ∀ {A : ℝ}, 97 / 300 ≤ A → |hat t A| ≤ k * Real.exp (kappa * A)
    --> m2 : -(tWeight t * (… * (k * Real.exp (kappa * C)))) ≤ … ∧ … ≤ tWeight t * (… * (k * Real.exp (kappa * C)))
    --> m3 : -(tWeight t * (error1 * Real.exp (kappa * A) * (k * Real.exp (kappa * B)) * (error1 * Real.exp (kappa * C)))) ≤ … ∧ … ≤ tWeight t * (error1 * Real.exp (kappa * A) * (k * Real.exp (kappa * B)) * (error1 * Real.exp (kappa * C)))
    --> m4 : -(tWeight t * (k * Real.exp (kappa * A) * (error1 * Real.exp (kappa * B)) * (error1 * Real.exp (kappa * C)))) ≤ … ∧ … ≤ tWeight t * (k * Real.exp (kappa * A) * (error1 * Real.exp (kappa * B)) * (error1 * Real.exp (kappa * C)))
    --> ⊢ … ≤ tWeight t * (error1 ^ 2 * k + error1 ^ 3 / 3) * …
    exact abs_le.2 ⟨by linarith [m1.1, m2.1, m3.1, m4.1], by linarith [m1.2, m2.2, m3.2, m4.2]⟩
  have a := two hA hB hC rfl rfl
  --> a : |∑ t ∈ range Q, tWeight t / 3 * (Lam t A * hat t B * hat t C) - 1 / (3 * (A * B + B * C + C * A))| ≤ 10 / 3 * (error2 * Real.exp (kappa * (A + B + C)))
  have b := two hB hC hA (S := A + B + C) (P := A * B + B * C + C * A) (by ring) (by ring)
  --> b : |∑ t ∈ range Q, tWeight t / 3 * (Lam t B * hat t C * hat t A) - 1 / (3 * (A * B + B * C + C * A))| ≤ 10 / 3 * (error2 * Real.exp (kappa * (A + B + C)))
  have c := two hC hA hB (S := A + B + C) (P := A * B + B * C + C * A) (by ring) (by ring)
  --> c : |∑ t ∈ range Q, tWeight t / 3 * (Lam t C * hat t A * hat t B) - 1 / (3 * (A * B + B * C + C * A))| ≤ 10 / 3 * (error2 * Real.exp (kappa * (A + B + C)))
  rw [ruleError, mul_assoc _ (Real.exp _), ← Real.exp_add, show kappa + kappa * (A + B + C - 1) = kappa * (A + B + C) by ring]
  --> ⊢ … ≤ (10 * error2 + 3 * error3 + ∑ t ∈ range Q, tWeight t * (error1 ^ 2 / (tNode t + 97 / 300) + error1 ^ 3 / 3)) * Real.exp (kappa * (A + B + C))
  simp only [sum_add_distrib, sum_sub_distrib, ← mul_sum] at rest
  --> rest : |∑ x ∈ range Q, tWeight x / 3 * (Lam x A * Lam x B * Lam x C) - ∑ x ∈ range Q, tWeight x / 3 * (Lam x A * hat x B * hat x C) - ∑ x ∈ range Q, tWeight x / 3 * (Lam x B * hat x C * hat x A) - ∑ x ∈ range Q, tWeight x / 3 * (Lam x C * hat x A * hat x B) + 2 * ∑ i ∈ range Q, tWeight i / 3 * (hat i A * hat i B * hat i C)| ≤ …
  rw [abs_le] at *
  --> three : -(3 / 2 * …) ≤ ∑ t ∈ range Q, tWeight t / 3 * (hat t A * hat t B * hat t C) - 1 / (3 * (A * B + B * C + C * A)) ∧ ∑ t ∈ range Q, tWeight t / 3 * (hat t A * hat t B * hat t C) - 1 / (3 * (A * B + B * C + C * A)) ≤ 3 / 2 * (error3 * Real.exp (kappa * (A + B + C)))
  --> a : -(10 / 3 * …) ≤ ∑ t ∈ range Q, tWeight t / 3 * (Lam t A * hat t B * hat t C) - 1 / (3 * (A * B + B * C + C * A)) ∧ ∑ t ∈ range Q, tWeight t / 3 * (Lam t A * hat t B * hat t C) - 1 / (3 * (A * B + B * C + C * A)) ≤ 10 / 3 * (error2 * Real.exp (kappa * (A + B + C)))
  --> b : -(10 / 3 * …) ≤ ∑ t ∈ range Q, tWeight t / 3 * (Lam t B * hat t C * hat t A) - 1 / (3 * (A * B + B * C + C * A)) ∧ ∑ t ∈ range Q, tWeight t / 3 * (Lam t B * hat t C * hat t A) - 1 / (3 * (A * B + B * C + C * A)) ≤ 10 / 3 * (error2 * Real.exp (kappa * (A + B + C)))
  --> c : -(10 / 3 * …) ≤ ∑ t ∈ range Q, tWeight t / 3 * (Lam t C * hat t A * hat t B) - 1 / (3 * (A * B + B * C + C * A)) ∧ ∑ t ∈ range Q, tWeight t / 3 * (Lam t C * hat t A * hat t B) - 1 / (3 * (A * B + B * C + C * A)) ≤ 10 / 3 * (error2 * Real.exp (kappa * (A + B + C)))
  --> ⊢ -(… * Real.exp (kappa * (A + B + C))) ≤ ∑ t ∈ range Q, tWeight t / 3 * (Lam t A * Lam t B * Lam t C) - 1 / (3 * (A * B + B * C + C * A)) ∧ ∑ t ∈ range Q, tWeight t / 3 * (Lam t A * Lam t B * Lam t C) - 1 / (3 * (A * B + B * C + C * A)) ≤ (10 * error2 + 3 * error3 + ∑ t ∈ range Q, tWeight t * (error1 ^ 2 / (tNode t + 97 / 300) + error1 ^ 3 / 3)) * Real.exp (kappa * (A + B + C))
  constructor <;> linarith [a.1, a.2, b.1, b.2, c.1, c.2, three.1, three.2, rest.1, rest.2]

lemma ext_fit (e) : Ext (fit e) (∑ l ∈ range L, |fitCoef e l|) := by
  obtain ⟨-, -, -, -, -, -, -, -, -, hs, -⟩ := h.signs
  --> hs : ∀ l < L, 0 ≤ gamma l
  exact (Ext.sum L fun l hl => (Ext.const (fitCoef e l)).mul (.exp (hs l hl))).mono (fun _ => rfl) (by simp)

lemma errV (hg : 0 ≤ g) (ha : 0 < a2) {s} (hs : 0 ≤ s) : |nearV s - rep g a2 s| ≤ errorV * Real.exp (s / 7) := by
  obtain ⟨hκ, -, -, -, -, c, tl, -⟩ := h.signs
  --> hκ : 0 ≤ kappa;  c : cut 3 0 ≤ a2;  tl : ∀ i < 5, 0 ≤ tol i
  have e := (h.grid 3 (by simp)).bound hκ ((h.ext_fit 0).sub .rep) (tl 3 (by simp)) (fun l hl => (h.fits l hl).1) (y := s + a2) (by linarith)
  --> e : |fit 0 (s + a2) - 1 / √(s + a2) ^ 3| ≤ everywhere 3 (∑ l ∈ range L, |fitCoef 0 l| + 1000000) (tol 3) * Real.exp (rate 3 * (s + a2))
  have e0 := nonneg_of_bound e
  --> e0 : 0 ≤ everywhere 3 (∑ l ∈ range L, |fitCoef 0 l| + 1000000) (tol 3)
  grw [show rate 3 * (s + a2) ≤ a2 / 7 + s / 7 by simp [rate]; linarith, Real.exp_add] at e
  --> e : … ≤ … * (Real.exp (a2 / 7) * Real.exp (s / 7))
  rw [nearV, rep, div_eq_mul_one_div g, ← mul_sub, abs_mul, abs_of_nonneg hg]
  --> ⊢ g * |fit 0 (s + a2) - 1 / √(s + a2) ^ 3| ≤ errorV * Real.exp (s / 7)
  grw [e, errorV]; /-> ⊢ g * (everywhere 3 (∑ l ∈ range L, |fitCoef 0 l| + 1000000) (tol 3) * (Real.exp (a2 / 7) * Real.exp (s / 7))) ≤ g * everywhere 3 (∑ l ∈ range L, |fitCoef 0 l| + 1000000) (tol 3) * Real.exp (a2 / 7) * Real.exp (s / 7) -/ linarith

lemma errS (ha : 0 < a2) {s} (hs : 0 ≤ s) : |nearS s - s| ≤ errorS * Real.exp (s / 7) := by
  obtain ⟨hκ, -, -, -, -, c, tl, -⟩ := h.signs
  --> hκ : 0 ≤ kappa;  c : cut 3 0 ≤ a2;  tl : ∀ i < 5, 0 ≤ tol i
  have i : Ext (fun y => (y + 100)⁻¹) 1 := (Ext.inv (s := 100) (by simp)).mono (fun _ => rfl) (by norm_num)
  have e := (h.grid 3 (by simp)).bound (f := fun y => (fit 1 y - (y - a2) * Real.exp (-(1 / 200 * y))) / (y + 100))
    (M := ∑ l ∈ range L, |fitCoef 1 l| + a2 + 101) hκ
    ((((h.ext_fit 1).mul i).sub (((Ext.frac (s := 100) (by simp)).sub ((Ext.const a2).mul i)).mul (.exp (s := 1 / 200) (by simp)))).mono
      (fun _ => by ring) (by rw [abs_of_pos ha]; linarith)) (tl 4 (by simp)) (fun l hl => (h.fits l hl).2) (y := s + a2) (by linarith)
  --> e : |(fit 1 (s + a2) - (s + a2 - a2) * Real.exp (-(1 / 200 * (s + a2)))) / (s + a2 + 100)| ≤ everywhere 3 (∑ l ∈ range L, |fitCoef 1 l| + a2 + 101) (tol 4) * Real.exp (rate 3 * (s + a2))
  have e0 := nonneg_of_bound e
  --> e0 : 0 ≤ everywhere 3 (∑ l ∈ range L, |fitCoef 1 l| + a2 + 101) (tol 4)
  have k : |(s + a2 + 100) * Real.exp (1 / 200 * (s + a2))| ≤ 100 * Real.exp ((s + a2) / 100) * Real.exp (1 / 200 * (s + a2)) := by
    rw [abs_of_pos (by positivity)]; gcongr ?_ * _; /-> ⊢ s + a2 + 100 ≤ 100 * Real.exp ((s + a2) / 100) -/ linarith [Real.add_one_le_exp ((s + a2) / 100)]
  have := mul_le_mul e k (abs_nonneg _) (by positivity)
  --> this : |(fit 1 (s + a2) - (s + a2 - a2) * Real.exp (-(1 / 200 * (s + a2)))) / (s + a2 + 100)| * |(s + a2 + 100) * Real.exp (1 / 200 * (s + a2))| ≤ everywhere 3 (∑ l ∈ range L, |fitCoef 1 l| + a2 + 101) (tol 4) * Real.exp (rate 3 * (s + a2)) * (100 * Real.exp ((s + a2) / 100) * Real.exp (1 / 200 * (s + a2)))
  rw [← abs_mul] at this
  --> this : |… * ((s + a2 + 100) * Real.exp (1 / 200 * (s + a2)))| ≤ …
  refine le_trans (le_of_eq (congrArg _ ?_)) (this.trans ?_)
  --> ⊢ nearS s - s = (fit 1 (s + a2) - (s + a2 - a2) * Real.exp (-(1 / 200 * (s + a2)))) / (s + a2 + 100) * ((s + a2 + 100) * Real.exp (1 / 200 * (s + a2)))
  · rw [nearS, Real.exp_neg]; field_simp; /-> ⊢ fit 1 (s + a2) * Real.exp ((s + a2) / 200) - s = fit 1 (s + a2) * Real.exp ((s + a2) / 200) - (s + a2 - a2) -/ ring
  --> ⊢ everywhere 3 (∑ l ∈ range L, |fitCoef 1 l| + a2 + 101) (tol 4) * Real.exp (rate 3 * (s + a2)) * (100 * Real.exp ((s + a2) / 100) * Real.exp (1 / 200 * (s + a2))) ≤ errorS * Real.exp (s / 7)
  · simp only [errorS, mul_assoc, mul_left_comm _ (100 : ℝ), ← Real.exp_add]
    --> ⊢ 100 * (… * Real.exp (rate 3 * (s + a2) + ((s + a2) / 100 + 1 / 200 * (s + a2)))) ≤ 100 * (everywhere 3 (∑ l ∈ range L, |fitCoef 1 l| + a2 + 101) (tol 4) * Real.exp (a2 / 7 + s / 7))
    gcongr _ * (_ * Real.exp ?_); simp [rate]; /-> ⊢ 8⁻¹ * (s + a2) + ((s + a2) / 100 + 200⁻¹ * (s + a2)) ≤ a2 / 7 + s / 7 -/ linarith

end RuleFacts

def gau (b s : ℕ → ℝ) : ℝ := Real.exp (-(b 0 * s 0 + b 1 * s 1 + b 2 * s 2))

lemma Ex_gau (b : ℕ → ℝ) (hb : ∀ k, 0 < 1 / 3 + b k) : Ex (fun x => gau b (sep · x)) =
    1 / (3 * ((1 / 3 + b 0) * (1 / 3 + b 1) + (1 / 3 + b 1) * (1 / 3 + b 2) + (1 / 3 + b 2) * (1 / 3 + b 0))) := by
  obtain ⟨A, rfl⟩ : ∃ A : ℕ → ℝ, b = fun k => A k - 1 / 3 := ⟨fun k => b k + 1 / 3, by simp⟩
  --> ⊢ (Ex fun x => gau (fun k => A k - 1 / 3) fun x_1 => sep x_1 x) = 1 / (3 * ((1 / 3 + (fun k => A k - 1 / 3) 0) * (1 / 3 + (fun k => A k - 1 / 3) 1) + (1 / 3 + (fun k => A k - 1 / 3) 1) * (1 / 3 + (fun k => A k - 1 / 3) 2) + (1 / 3 + (fun k => A k - 1 / 3) 2) * (1 / 3 + (fun k => A k - 1 / 3) 0)))
  simp only [add_sub_cancel] at hb ⊢
  --> hb : ∀ (k : ℕ), 0 < A k
  --> ⊢ (Ex fun x => gau (fun k => A k - 1 / 3) fun x_1 => sep x_1 x) = 1 / (3 * (A 0 * A 1 + A 1 * A 2 + A 2 * A 0))
  have h0 := hb 0; have h1 := hb 1; have h2 := hb 2
  --> h0 : 0 < A 0;  h1 : 0 < A 1;  h2 : 0 < A 2
  obtain ⟨c, hc⟩ : ∃ c, c = (A 1 - A 2) / (A 1 + A 2) := ⟨_, rfl⟩
  let T (x : Sp 4) : Sp 4 := ![x 0, -x 1 - √3 / 3 * c * x 0, x 2, -x 3 - √3 / 3 * c * x 2]
  let α := (A 0 * A 1 + A 1 * A 2 + A 2 * A 0) / (A 1 + A 2)
  let γ := 3 / 4 * (A 1 + A 2)
  rw [Ex, ← integral_involution T ⟨fun x y => by ext i; /-> x y : Sp 4;  i : Fin 4  ⊢ T (x + y) i = (T x + T y) i -/ fin_cases i <;> simp [T] <;> ring,
    fun x y => by ext i; fin_cases i <;> simp [T] <;> ring⟩ fun x => by ext i; /-> x : Sp 4;  i : Fin 4  ⊢ T (T x) i = x i -/ fin_cases i <;> simp [T]]
  --> ⊢ ∫ (x : Sp 4), (gau (fun k => A k - 1 / 3) fun x_1 => sep x_1 (T x)) * gs (T x) ^ 2 = …
  trans ∫ x : Sp 4, ∏ i, (√(2 * Real.pi))⁻¹ * Real.exp (-![α, γ, α, γ] i * x i ^ 2)
  --> ⊢ … = ∫ (x : Sp 4), ∏ i, (√(2 * Real.pi))⁻¹ * Real.exp (-![α, γ, α, γ] i * x i ^ 2)
  · congr 1; ext x
    --> x : Sp 4
    --> ⊢ (gau (fun k => A k - 1 / 3) fun x_1 => sep x_1 (T x)) * gs (T x) ^ 2 = ∏ i, (√(2 * Real.pi))⁻¹ * Real.exp (-![α, γ, α, γ] i * x i ^ 2)
    simp only [gs_sq, w1, prod_mul_distrib, ← Real.exp_sum, gau]
    --> ⊢ Real.exp (-((A 0 - 1 / 3) * sep 0 (T x) + (A 1 - 1 / 3) * sep 1 (T x) + (A 2 - 1 / 3) * sep 2 (T x))) * ((∏ x, (√(2 * Real.pi))⁻¹) * Real.exp (∑ x_1, -(1 / 2) * T x x_1 ^ 2)) = (∏ x, (√(2 * Real.pi))⁻¹) * Real.exp (∑ x_1, -![α, γ, α, γ] x_1 * x x_1 ^ 2)
    rw [mul_left_comm, ← Real.exp_add]; congr 2
    --> ⊢ -… + ∑ x_1, -(1 / 2) * T x x_1 ^ 2 = ∑ x_1, -![α, γ, α, γ] x_1 * x x_1 ^ 2
    have r3 : √3 ^ 2 = 3 := by simp
    trans -(A 0 * (x 0 ^ 2 + x 2 ^ 2) + A 1 * (((1 - c) * x 0 - √3 * x 1) ^ 2 + ((1 - c) * x 2 - √3 * x 3) ^ 2) / 4
      + A 2 * (((1 + c) * x 0 + √3 * x 1) ^ 2 + ((1 + c) * x 2 + √3 * x 3) ^ 2) / 4)
    --> ⊢ … = -(A 0 * (x 0 ^ 2 + x 2 ^ 2) + A 1 * (((1 - c) * x 0 - √3 * x 1) ^ 2 + ((1 - c) * x 2 - √3 * x 3) ^ 2) / 4 + A 2 * (((1 + c) * x 0 + √3 * x 1) ^ 2 + ((1 + c) * x 2 + √3 * x 3) ^ 2) / 4)
    · simp [T, sep, dU, dV, Fin.sum_univ_four]; clear hc; grobner
    --> ⊢ -(A 0 * (x 0 ^ 2 + x 2 ^ 2) + A 1 * (((1 - c) * x 0 - √3 * x 1) ^ 2 + ((1 - c) * x 2 - √3 * x 3) ^ 2) / 4 + A 2 * (((1 + c) * x 0 + √3 * x 1) ^ 2 + ((1 + c) * x 2 + √3 * x 3) ^ 2) / 4) = …
    · simp [Fin.sum_univ_four, α, γ, hc]; field_simp; clear hc; grobner
  --> ⊢ ∫ (x : Sp 4), ∏ i, (√(2 * Real.pi))⁻¹ * Real.exp (-![α, γ, α, γ] i * x i ^ 2) = …
  rw [integral_fintype_prod_volume_eq_prod fun i t => (√(2 * Real.pi))⁻¹ * Real.exp (-![α, γ, α, γ] i * t ^ 2)]
  --> ⊢ ∏ i, ∫ (x : ℝ), (√(2 * Real.pi))⁻¹ * Real.exp (-![α, γ, α, γ] i * x ^ 2) = …
  simp only [integral_const_mul, integral_gaussian, Fin.prod_univ_four, Matrix.cons_val]
  --> ⊢ (√(2 * Real.pi))⁻¹ * √(Real.pi / α) * ((√(2 * Real.pi))⁻¹ * √(Real.pi / γ)) * ((√(2 * Real.pi))⁻¹ * √(Real.pi / α)) * ((√(2 * Real.pi))⁻¹ * √(Real.pi / γ)) = …
  trans √(Real.pi / α) ^ 2 * √(Real.pi / γ) ^ 2 / (√(2 * Real.pi) ^ 2) ^ 2
  --> ⊢ … = √(Real.pi / α) ^ 2 * √(Real.pi / γ) ^ 2 / (√(2 * Real.pi) ^ 2) ^ 2
  · ring
  --> ⊢ √(Real.pi / α) ^ 2 * √(Real.pi / γ) ^ 2 / (√(2 * Real.pi) ^ 2) ^ 2 = …
  rw [Real.sq_sqrt (by positivity), Real.sq_sqrt (by positivity), Real.sq_sqrt (by positivity)]
  --> ⊢ Real.pi / α * (Real.pi / γ) / (2 * Real.pi) ^ 2 = 1 / (3 * (A 0 * A 1 + A 1 * A 2 + A 2 * A 0))
  simp only [α, γ]; field_simp; /-> ⊢ 4 = 2 ^ 2 -/ ring

end Dip
end

/-! ## Sums of Gaussians, and the last inner projection -/
noncomputable section
namespace Dip
open MeasureTheory Finset Numerics

/-- A sum of Gaussians in the squared distances, with exponents from `-δ`, whose weighted coefficients add up to at most `C`. -/
inductive GS (δ : ℝ) : ((ℕ → ℝ) → ℝ) → ℝ → Prop
  | atom (c : ℝ) (b : ℕ → ℝ) : (∀ k, -δ ≤ b k) → GS δ (fun s => c * gau b s) (|c| * Real.exp (kappa * (b 0 + b 1 + b 2)))
  | add {f g C D} : GS δ f C → GS δ g D → GS δ (fun s => f s + g s) (C + D)
  | mono {f g C D} : GS δ f C → (∀ s, f s = g s) → C ≤ D → GS δ g D

def tri (x y z : ℝ) : ℕ → ℝ | 0 => x | 1 => y | _ => z
def wgt (p q r : ℕ) : ℝ := ∑ t ∈ range Q, tWeight t / 3 * spread p t * spread q t * spread r t
/-- The cubature. -/
def Cub (f : (ℕ → ℝ) → ℝ) : ℝ := ∑ p ∈ range m, ∑ q ∈ range m, ∑ r ∈ range m, wgt p q r * f (tri (sNode r) (sNode q) (sNode p))

section
variable {δ ε C D : ℝ} {f k : (ℕ → ℝ) → ℝ}

lemma GS.weak (h : GS δ f C) (l : δ ≤ ε) : GS ε f C := by
  induction h with
  --> c : ℝ;  b : ℕ → ℝ;  hb : ∀ (k : ℕ), -δ ≤ b k
  --> ⊢ GS ε (fun s => c * gau b s) (|c| * Real.exp (kappa * (b 0 + b 1 + b 2)))
  | atom c b hb => exact .atom c b fun k => by linarith [hb k]
  --> a✝¹ : GS δ f✝ C✝;  a✝ : GS δ g✝ D✝;  a : GS ε f✝ C✝;  b : GS ε g✝ D✝
  --> ⊢ GS ε (fun s => f✝ s + g✝ s) (C✝ + D✝)
  | add _ _ a b => exact a.add b
  --> a✝ : GS δ f✝ C✝;  e : ∀ (s : ℕ → ℝ), f✝ s = g✝ s;  l : C✝ ≤ D✝;  a : GS ε f✝ C✝  ⊢ GS ε g✝ D✝
  | mono _ e l a => exact a.mono e l

lemma GS.mul (h : GS δ f C) (h' : GS ε k D) : GS (δ + ε) (fun s => f s * k s) (C * D) := by
  have nn {δ f C} (h : GS δ f C) : 0 ≤ C := by induction h <;> first | positivity | linarith
  have D0 := nn h'
  --> D0 : 0 ≤ D
  induction h with
  | atom c b hb =>
    --> c : ℝ;  b : ℕ → ℝ;  hb : ∀ (k : ℕ), -δ ≤ b k
    --> ⊢ GS (δ + ε) (fun s => (fun s => c * gau b s) s * k s) (|c| * Real.exp (kappa * (b 0 + b 1 + b 2)) * D)
    clear D0
    induction h' with
    | atom c' b' hb' =>
      --> c' : ℝ;  b' : ℕ → ℝ;  hb' : ∀ (k : ℕ), -ε ≤ b' k
      --> ⊢ GS (δ + ε) (fun s => (fun s => c * gau b s) s * (fun s => c' * gau b' s) s) (… * (|c'| * Real.exp (kappa * (b' 0 + b' 1 + b' 2))))
      refine (GS.atom (c * c') (fun k => b k + b' k) fun k => by linarith [hb k, hb' k]).mono (fun s => ?_) (le_of_eq ?_)
      --> s : ℕ → ℝ
      --> ⊢ c * c' * gau (fun k => b k + b' k) s = (fun s => c * gau b s) s * (fun s => c' * gau b' s) s
      · rw [mul_mul_mul_comm, gau, gau, gau, ← Real.exp_add]; congr 2; /-> ⊢ -((b 0 + b' 0) * s 0 + (b 1 + b' 1) * s 1 + (b 2 + b' 2) * s 2) = -(b 0 * s 0 + b 1 * s 1 + b 2 * s 2) + -(b' 0 * s 0 + b' 1 * s 1 + b' 2 * s 2) -/ ring
      --> ⊢ |c * c'| * Real.exp (kappa * (b 0 + b' 0 + (b 1 + b' 1) + (b 2 + b' 2))) = … * …
      · rw [mul_mul_mul_comm, ← Real.exp_add, abs_mul]; congr 2; /-> ⊢ kappa * (b 0 + b' 0 + (b 1 + b' 1) + (b 2 + b' 2)) = kappa * (b 0 + b 1 + b 2) + kappa * (b' 0 + b' 1 + b' 2) -/ ring
    --> hb : ∀ (k : ℕ), -δ ≤ b✝ k;  a✝¹ : GS ε f✝ C✝;  a✝ : GS ε g✝ D✝
    --> a : GS (δ + ε) (fun s => (fun s => c * gau b✝ s) s * f✝ s) (|c| * Real.exp (kappa * (b✝ 0 + b✝ 1 + b✝ 2)) * C✝)
    --> b : GS (δ + ε) (fun s => (fun s => c * gau b✝ s) s * g✝ s) (|c| * Real.exp (kappa * (b✝ 0 + b✝ 1 + b✝ 2)) * D✝)
    --> ⊢ GS (δ + ε) (fun s => (fun s => c * gau b✝ s) s * (fun s => f✝ s + g✝ s) s) (|c| * Real.exp (kappa * (b✝ 0 + b✝ 1 + b✝ 2)) * (C✝ + D✝))
    | add _ _ a b => exact (a.add b).mono (fun _ => by ring) (by linarith)
    --> a✝ : GS ε f✝ C✝;  e : ∀ (s : ℕ → ℝ), f✝ s = g✝ s;  l : C✝ ≤ D✝
    --> a : GS (δ + ε) (fun s => (fun s => c * gau b s) s * f✝ s) (|c| * Real.exp (kappa * (b 0 + b 1 + b 2)) * C✝)
    --> ⊢ GS (δ + ε) (fun s => (fun s => c * gau b s) s * g✝ s) (|c| * Real.exp (kappa * (b 0 + b 1 + b 2)) * D✝)
    | mono _ e l a => exact a.mono (by simp [e]) (by gcongr)
  --> a✝¹ : GS δ f✝ C✝;  a✝ : GS δ g✝ D✝;  a : GS (δ + ε) (fun s => f✝ s * k s) (C✝ * D)
  --> b : GS (δ + ε) (fun s => g✝ s * k s) (D✝ * D)
  --> ⊢ GS (δ + ε) (fun s => (fun s => f✝ s + g✝ s) s * k s) ((C✝ + D✝) * D)
  | add _ _ a b => exact (a.add b).mono (fun _ => by ring) (by linarith)
  --> a✝ : GS δ f✝ C✝;  e : ∀ (s : ℕ → ℝ), f✝ s = g✝ s;  l : C✝ ≤ D✝
  --> a : GS (δ + ε) (fun s => f✝ s * k s) (C✝ * D)  ⊢ GS (δ + ε) (fun s => g✝ s * k s) (D✝ * D)
  | mono _ e l a => exact a.mono (by simp [e]) (by gcongr)

lemma GS.smul (h : GS δ f C) (c : ℝ) : GS δ (fun s => c * f s) (|c| * C) := by
  simpa [gau] using (GS.atom (δ := 0) c 0 (by simp)).mul h

lemma GS.sum (n : ℕ) {f : ℕ → (ℕ → ℝ) → ℝ} {C : ℕ → ℝ} (h : ∀ i < n, GS δ (f i) (C i)) :
    GS δ (fun s => ∑ i ∈ range n, f i s) (∑ i ∈ range n, C i) := by
  induction n with
  --> h : ∀ i < 0, GS δ (f i) (C i)  ⊢ GS δ (fun s => ∑ i ∈ range 0, f i s) (∑ i ∈ range 0, C i)
  | zero => simpa using GS.atom (δ := δ) 0 (fun _ => -δ) (by simp)
  --> ih : (∀ i < n, GS δ (f i) (C i)) → GS δ (fun s => ∑ i ∈ range n, f i s) (∑ i ∈ range n, C i)
  --> h : ∀ i < n + 1, GS δ (f i) (C i)
  --> ⊢ GS δ (fun s => ∑ i ∈ range (n + 1), f i s) (∑ i ∈ range (n + 1), C i)
  | succ n ih => simpa [sum_range_succ] using (ih fun i hi => h i (by omega)).add (h n (by simp))

lemma GS.le (h : GS δ f C) (hκ : 0 ≤ kappa) {s : ℕ → ℝ} (hs : ∀ k, 0 ≤ s k) :
    |f s| ≤ C * Real.exp (3 * δ * kappa) * Real.exp (δ * (s 0 + s 1 + s 2)) := by
  induction h with
  | atom c b hb =>
    --> c : ℝ;  b : ℕ → ℝ;  hb : ∀ (k : ℕ), -δ ≤ b k
    --> ⊢ |(fun s => c * gau b s) s| ≤ |c| * Real.exp (kappa * (b 0 + b 1 + b 2)) * Real.exp (3 * δ * kappa) * Real.exp (δ * (s 0 + s 1 + s 2))
    have (k : ℕ) := mul_le_mul_of_nonneg_right (hb k) (add_nonneg hκ (hs k))
    --> this : ∀ (k : ℕ), -δ * (kappa + s k) ≤ b k * (kappa + s k)
    simp only [gau, abs_mul, Real.abs_exp, mul_assoc, ← Real.exp_add]
    --> ⊢ |c| * Real.exp (-(b 0 * s 0 + b 1 * s 1 + b 2 * s 2)) ≤ |c| * Real.exp (kappa * (b 0 + b 1 + b 2) + 3 * (δ * kappa) + δ * (s 0 + s 1 + s 2))
    gcongr _ * Real.exp ?_; /-> ⊢ -(b 0 * s 0 + b 1 * s 1 + b 2 * s 2) ≤ kappa * (b 0 + b 1 + b 2) + 3 * (δ * kappa) + δ * (s 0 + s 1 + s 2) -/ linarith [this 0, this 1, this 2]
  --> a✝¹ : GS δ f✝ C✝;  a✝ : GS δ g✝ D✝
  --> a : |f✝ s| ≤ C✝ * Real.exp (3 * δ * kappa) * Real.exp (δ * (s 0 + s 1 + s 2))
  --> b : |g✝ s| ≤ D✝ * Real.exp (3 * δ * kappa) * Real.exp (δ * (s 0 + s 1 + s 2))
  --> ⊢ |(fun s => f✝ s + g✝ s) s| ≤ (C✝ + D✝) * Real.exp (3 * δ * kappa) * Real.exp (δ * (s 0 + s 1 + s 2))
  | add _ _ a b => exact (abs_add_le _ _).trans (by linarith)
  --> a✝ : GS δ f✝ C✝;  e : ∀ (s : ℕ → ℝ), f✝ s = g✝ s;  l : C✝ ≤ D✝
  --> a : |f✝ s| ≤ C✝ * Real.exp (3 * δ * kappa) * Real.exp (δ * (s 0 + s 1 + s 2))
  --> ⊢ |g✝ s| ≤ D✝ * Real.exp (3 * δ * kappa) * Real.exp (δ * (s 0 + s 1 + s 2))
  | mono _ e l a => grw [← e, a, l]

lemma GS.cub (h : GS (1 / 100) f C) (R : RuleFacts) :
    (Integrable fun x : Sp 4 => f (sep · x) * gs x ^ 2) ∧ |Cub f - Ex fun x => f (sep · x)| ≤ ruleError * C := by
  induction h with
  | atom c b hb =>
    --> c : ℝ;  b : ℕ → ℝ;  hb : ∀ (k : ℕ), -(1 / 100) ≤ b k
    --> ⊢ Integrable (fun x => ((fun s => c * gau b s) fun x_1 => sep x_1 x) * gs x ^ 2) volume ∧ |(Cub fun s => c * gau b s) - Ex fun x => (fun s => c * gau b s) fun x_1 => sep x_1 x| ≤ ruleError * (|c| * Real.exp (kappa * (b 0 + b 1 + b 2)))
    have lo (k) : 97 / 300 ≤ 1 / 3 + b k := by linarith [hb k]
    have pos (k) : 0 < 1 / 3 + b k := by linarith [hb k]
    have e := Ex_gau b pos
    --> e : (Ex fun x => gau b fun x_1 => sep x_1 x) = 1 / (3 * ((1 / 3 + b 0) * (1 / 3 + b 1) + (1 / 3 + b 1) * (1 / 3 + b 2) + (1 / 3 + b 2) * (1 / 3 + b 0)))
    constructor
    --> ⊢ Integrable (fun x => ((fun s => c * gau b s) fun x_1 => sep x_1 x) * gs x ^ 2) volume
    · simp only [mul_assoc]
      --> ⊢ Integrable (fun x => c * ((gau b fun x_1 => sep x_1 x) * gs x ^ 2)) volume
      refine (Integrable.of_integral_ne_zero (e.trans_ne ?_)).const_mul c
      --> ⊢ 1 / (3 * ((1 / 3 + b 0) * (1 / 3 + b 1) + (1 / 3 + b 1) * (1 / 3 + b 2) + (1 / 3 + b 2) * (1 / 3 + b 0))) ≠ 0
      exact (one_div_pos.2 (mul_pos three_pos (add_pos (add_pos (mul_pos (pos 0) (pos 1)) (mul_pos (pos 1) (pos 2))) (mul_pos (pos 2) (pos 0))))).ne'
    --> ⊢ |(Cub fun s => c * gau b s) - Ex fun x => (fun s => c * gau b s) fun x_1 => sep x_1 x| ≤ ruleError * (|c| * Real.exp (kappa * (b 0 + b 1 + b 2)))
    have : Cub (fun s => c * gau b s) = c * ∑ t ∈ range Q, tWeight t / 3 * (Lam t (1 / 3 + b 0) * Lam t (1 / 3 + b 1) * Lam t (1 / 3 + b 2)) := by
      have l (t b) : Lam t (1 / 3 + b) = ∑ p ∈ range m, spread p t * Real.exp (-(b * sNode p)) :=
        sum_congr rfl fun p _ => by rw [spread, mul_assoc, ← Real.exp_add]; congr 2; /-> hb : ∀ (k : ℕ), -(1 / 100) ≤ b✝ k;  lo : ∀ (k : ℕ), 97 / 300 ≤ 1 / 3 + b✝ k;  pos : ∀ (k : ℕ), 0 < 1 / 3 + b✝ k;  e : (Ex fun x => gau b✝ fun x_1 => sep x_1 x) = 1 / (3 * ((1 / 3 + b✝ 0) * (1 / 3 + b✝ 1) + (1 / 3 + b✝ 1) * (1 / 3 + b✝ 2) + (1 / 3 + b✝ 2) * (1 / 3 + b✝ 0)));  t : ℕ;  b : ℝ;  p : ℕ;  x✝ : p ∈ range m  ⊢ -(sNode p * (1 / 3 + b)) = -(sNode p / 3) + -(b * sNode p) -/ ring
      simp only [l, Cub, wgt, mul_sum, sum_mul, sum_comm (s := range Q) (t := range m)]
      --> ⊢ ∑ x ∈ range m, ∑ x_1 ∈ range m, ∑ r ∈ range m, ∑ i ∈ range Q, tWeight i / 3 * spread x i * spread x_1 i * spread r i * (c * gau b (tri (sNode r) (sNode x_1) (sNode x))) = ∑ x ∈ range m, ∑ x_1 ∈ range m, ∑ x_2 ∈ range m, ∑ i ∈ range Q, c * (tWeight i / 3 * (spread x_2 i * Real.exp (-(b 0 * sNode x_2)) * (spread x_1 i * Real.exp (-(b 1 * sNode x_1))) * (spread x i * Real.exp (-(b 2 * sNode x)))))
      refine sum_congr rfl fun _ _ => sum_congr rfl fun _ _ => sum_congr rfl fun _ _ => sum_congr rfl fun _ _ => ?_
      --> x✝⁷ : ℕ;  x✝⁶ : x✝⁷ ∈ range m;  x✝⁵ : ℕ;  x✝⁴ : x✝⁵ ∈ range m;  x✝³ : ℕ;  x✝² : x✝³ ∈ range m
      --> x✝¹ : ℕ;  x✝ : x✝¹ ∈ range Q
      --> ⊢ tWeight x✝¹ / 3 * spread x✝⁷ x✝¹ * spread x✝⁵ x✝¹ * spread x✝³ x✝¹ * (c * gau b (tri (sNode x✝³) (sNode x✝⁵) (sNode x✝⁷))) = c * (tWeight x✝¹ / 3 * (spread x✝³ x✝¹ * Real.exp (-(b 0 * sNode x✝³)) * (spread x✝⁵ x✝¹ * Real.exp (-(b 1 * sNode x✝⁵))) * (spread x✝⁷ x✝¹ * Real.exp (-(b 2 * sNode x✝⁷)))))
      simp only [gau, tri, neg_add, Real.exp_add]; /-> ⊢ … * (c * (Real.exp (-(b 0 * sNode x✝³)) * Real.exp (-(b 1 * sNode x✝⁵)) * Real.exp (-(b 2 * sNode x✝⁷)))) = … -/ ring
    rw [this, Ex_smul, e, ← mul_sub, abs_mul, mul_left_comm]
    --> ⊢ |c| * |∑ t ∈ range Q, tWeight t / 3 * (Lam t (1 / 3 + b 0) * Lam t (1 / 3 + b 1) * Lam t (1 / 3 + b 2)) - 1 / (3 * ((1 / 3 + b 0) * (1 / 3 + b 1) + (1 / 3 + b 1) * (1 / 3 + b 2) + (1 / 3 + b 2) * (1 / 3 + b 0)))| ≤ |c| * (ruleError * …)
    grw [R.err (lo 0) (lo 1) (lo 2)]
    --> ⊢ |c| * (ruleError * Real.exp (kappa * (1 / 3 + b 0 + (1 / 3 + b 1) + (1 / 3 + b 2) - 1))) ≤ …
    apply le_of_eq; congr 4; /-> ⊢ 1 / 3 + b 0 + (1 / 3 + b 1) + (1 / 3 + b 2) - 1 = b 0 + b 1 + b 2 -/ ring
  | @add f k _ _ _ _ a b =>
    --> k : (ℕ → ℝ) → ℝ;  a✝¹ : GS (1 / 100) f C✝;  a✝ : GS (1 / 100) k D✝
    --> a : Integrable (fun x => (f fun x_1 => sep x_1 x) * gs x ^ 2) volume ∧ |Cub f - Ex fun x => f fun x_1 => sep x_1 x| ≤ ruleError * C✝
    --> b : Integrable (fun x => (k fun x_1 => sep x_1 x) * gs x ^ 2) volume ∧ |Cub k - Ex fun x => k fun x_1 => sep x_1 x| ≤ ruleError * D✝
    --> ⊢ Integrable (fun x => ((fun s => f s + k s) fun x_1 => sep x_1 x) * gs x ^ 2) volume ∧ |(Cub fun s => f s + k s) - Ex fun x => (fun s => f s + k s) fun x_1 => sep x_1 x| ≤ ruleError * (C✝ + D✝)
    simp only [Cub, Ex, add_mul, mul_add, sum_add_distrib, integral_add a.1 b.1, add_sub_add_comm]
    exact ⟨a.1.add b.1, (abs_add_le _ _).trans (add_le_add a.2 b.2)⟩
  | mono _ e l a =>
    --> a✝ : GS (1 / 100) f✝ C✝;  e : ∀ (s : ℕ → ℝ), f✝ s = g✝ s;  l : C✝ ≤ D✝
    --> a : Integrable (fun x => (f✝ fun x_1 => sep x_1 x) * gs x ^ 2) volume ∧ |Cub f✝ - Ex fun x => f✝ fun x_1 => sep x_1 x| ≤ ruleError * C✝
    --> ⊢ Integrable (fun x => (g✝ fun x_1 => sep x_1 x) * gs x ^ 2) volume ∧ |Cub g✝ - Ex fun x => g✝ fun x_1 => sep x_1 x| ≤ ruleError * D✝
    obtain rfl := funext e
    --> e : ∀ (s : ℕ → ℝ), f✝ s = f✝ s
    --> ⊢ Integrable (fun x => (f✝ fun x_1 => sep x_1 x) * gs x ^ 2) volume ∧ |Cub f✝ - Ex fun x => f✝ fun x_1 => sep x_1 x| ≤ ruleError * D✝
    exact ⟨a.1, a.2.trans (mul_le_mul_of_nonneg_left l (nonneg_of_bound (R.err le_rfl le_rfl le_rfl)))⟩

def env (x : Sp 4) : ℝ := Real.exp ((sep 0 x + sep 1 x + sep 2 x) / 7)

lemma GS.near (h : GS δ f C) (hδ : δ ≤ 1 / 100) (R : RuleFacts) {F : Sp 4 → ℝ} (hF : Nice F) {ξ v τ : ℝ}
    (close : ∀ x, |F x - f (sep · x)| ≤ ξ * env x ^ 2) (hv : |Cub f - v| ≤ τ) : |Ex F - v| ≤ τ + ruleError * C + 49 * ξ := by
  obtain ⟨i, a⟩ := (h.weak hδ).cub R
  --> i : Integrable (fun x => (f fun x_1 => sep x_1 x) * gs x ^ 2) volume
  --> a : |Cub f - Ex fun x => f fun x_1 => sep x_1 x| ≤ ruleError * C
  have e : Ex (fun x => env x ^ 2) = 49 := by
    refine (Ex_congr fun x => ?_).trans ((Ex_gau (fun _ => -2 / 7) (by norm_num)).trans (by norm_num))
    --> x : Sp 4  ⊢ env x ^ 2 = gau (fun x => -2 / 7) fun x_1 => sep x_1 x
    rw [env, sq, ← Real.exp_add, gau]; congr 1; /-> ⊢ (sep 0 x + sep 1 x + sep 2 x) / 7 + (sep 0 x + sep 1 x + sep 2 x) / 7 = -(-2 / 7 * sep 0 x + -2 / 7 * sep 1 x + -2 / 7 * sep 2 x) -/ ring
  have b : |Ex F - Ex fun x => f (sep · x)| ≤ ξ * 49 := by
    rw [← e, Ex, Ex, Ex, ← integral_sub hF.int i, ← integral_const_mul]
    --> ⊢ |∫ (a : Sp 4), F a * gs a ^ 2 - (f fun x => sep x a) * gs a ^ 2| ≤ ∫ (a : Sp 4), ξ * (env a ^ 2 * gs a ^ 2)
    refine norm_integral_le_of_norm_le (G := ℝ) ((Integrable.of_integral_ne_zero (e.trans_ne (by simp))).const_mul ξ) (.of_forall fun x => ?_)
    --> x : Sp 4  ⊢ ‖F x * gs x ^ 2 - (f fun x_1 => sep x_1 x) * gs x ^ 2‖ ≤ ξ * (env x ^ 2 * gs x ^ 2)
    rw [Real.norm_eq_abs, ← sub_mul, abs_mul, abs_sq, ← mul_assoc]; /-> ⊢ |F x - f fun x_1 => sep x_1 x| * gs x ^ 2 ≤ ξ * env x ^ 2 * gs x ^ 2 -/ grw [close x]
  rw [abs_le] at *
  --> hv : -τ ≤ Cub f - v ∧ Cub f - v ≤ τ
  --> a : (-(ruleError * C) ≤ …) ∧ (Cub f - Ex fun x => f fun x_1 => sep x_1 x) ≤ ruleError * C
  --> b : (-(ξ * 49) ≤ Ex F - Ex fun x => f fun x_1 => sep x_1 x) ∧ (Ex F - Ex fun x => f fun x_1 => sep x_1 x) ≤ ξ * 49
  --> ⊢ -(τ + ruleError * C + 49 * ξ) ≤ Ex F - v ∧ Ex F - v ≤ τ + ruleError * C + 49 * ξ
  constructor <;> linarith [a.1, a.2, b.1, b.2, hv.1, hv.2]
end

lemma gs_fit (R : RuleFacts) (e : ℕ) {d : ℝ} (hd : 0 ≤ d) {k : ℕ} (hk : k < 3) :
    GS d (fun s => fit e (s k + a2) * Real.exp (d * (s k + a2))) (fitNorm e d) := by
  obtain ⟨-, -, -, -, -, -, -, -, -, hs, -⟩ := R.signs
  --> hs : ∀ l < L, 0 ≤ gamma l
  simp only [fit, sum_mul]
  --> ⊢ GS d (fun s => ∑ i ∈ range L, fitCoef e i * Real.exp (-(gamma i * (s k + a2))) * Real.exp (d * (s k + a2))) (fitNorm e d)
  refine GS.sum L fun l hl => (GS.atom (fitCoef e l * Real.exp (-((gamma l - d) * a2))) (fun j => if j = k then gamma l - d else 0)
    fun j => by split_ifs <;> linarith [hs l hl]).mono (fun s => ?_) (by interval_cases k <;> simp)
  --> l : ℕ;  hl : l < L;  s : ℕ → ℝ
  --> ⊢ fitCoef e l * Real.exp (-((gamma l - d) * a2)) * gau (fun j => if j = k then gamma l - d else 0) s = fitCoef e l * Real.exp (-(gamma l * (s k + a2))) * Real.exp (d * (s k + a2))
  simp only [gau, mul_assoc, ← Real.exp_add]; congr 2
  --> ⊢ -((gamma l - d) * a2) + -((if 0 = k then gamma l - d else 0) * s 0 + (if 1 = k then gamma l - d else 0) * s 1 + (if 2 = k then gamma l - d else 0) * s 2) = -(gamma l * (s k + a2)) + d * (s k + a2)
  interval_cases k <;> simp <;> ring

/-- The oscillator's Hamiltonian, less its ground-state energy, takes `u` to `v`. -/
structure Acts (u v : Sp 4 → ℝ) : Prop where
  left : Nice u
  right : Nice v
  eq (x) : ∑ i, (x i * pd i u x - pd i (pd i u) x) = v x

lemma Acts.sum (n : ℕ) {u v : ℕ → Sp 4 → ℝ} (h : ∀ i < n, Acts (u i) (v i)) :
    Acts (fun x => ∑ i ∈ range n, u i x) fun x => ∑ i ∈ range n, v i x := by
  simp only [← mem_range] at h
  --> h : ∀ i ∈ range n, Acts (u i) (v i)
  refine ⟨.sum' _ fun i hi => (h i hi).1, .sum' _ fun i hi => (h i hi).2, fun x => ?_⟩
  --> x : Sp 4
  --> ⊢ ∑ i, (x i * pd i (fun x => ∑ i ∈ range n, u i x) x - pd i (pd i fun x => ∑ i ∈ range n, u i x) x) = ∑ i ∈ range n, v i x
  simp only [pd_sum _ _ fun i hi => (h i hi).1, fun j => pd_sum j _ fun i hi => (h i hi).1.pd j, mul_sum, ← sum_sub_distrib]
  --> ⊢ ∑ x_1, ∑ x_2 ∈ range n, (x x_1 * pd x_1 (fun x => u x_2 x) x - pd x_1 (fun x => pd x_1 (u x_2) x) x) = ∑ i ∈ range n, v i x
  rw [sum_comm]; /-> ⊢ ∑ y ∈ range n, ∑ x_1, (x x_1 * pd x_1 (fun x => u y x) x - pd x_1 (fun x => pd x_1 (u y) x) x) = ∑ i ∈ range n, v i x -/ exact sum_congr rfl fun i hi => (h i hi).3 x

lemma acts_gau (c : ℝ) {p q r : ℝ} (hp : 0 ≤ p) (hq : 0 ≤ q) (hr : 0 ≤ r) : Acts (fun x => c * gau (tri p q r) (sep · x)) fun x =>
    c * (4 * (p + q + r) + sep 0 x * drift p q r + sep 1 x * drift q p r + sep 2 x * drift r p q) * gau (tri p q r) (sep · x) := by
  obtain ⟨F, hF⟩ : ∃ F : Sp 4 → ℝ, ∀ x, p * sep 0 x + q * sep 1 x + r * sep 2 x = F x := ⟨_, fun _ => rfl⟩
  have nF : Nice F := by rw [← funext hF]; /-> ⊢ Nice fun x => p * sep 0 x + q * sep 1 x + r * sep 2 x -/ fun_prop
  have nE := nF.exp fun x => by rw [← hF]; unfold sep; /-> x : Sp 4  ⊢ 0 ≤ p * ((dU 0 * x 0 + dV 0 * x 1) ^ 2 + (dU 0 * x 2 + dV 0 * x 3) ^ 2) + q * ((dU 1 * x 0 + dV 1 * x 1) ^ 2 + (dU 1 * x 2 + dV 1 * x 3) ^ 2) + r * ((dU 2 * x 0 + dV 2 * x 1) ^ 2 + (dU 2 * x 2 + dV 2 * x 3) ^ 2) -/ positivity
  --> nE : Nice fun x => Real.exp (-F x)
  simp only [gau, tri, hF]
  --> ⊢ Acts (fun x => c * Real.exp (-F x)) fun x => … * Real.exp (-F x)
  refine ⟨.mul (.const _) nE, .mul (by fun_prop) nE, fun x => ?_⟩
  --> x : Sp 4
  --> ⊢ ∑ i, (x i * pd i (fun x => c * Real.exp (-F x)) x - pd i (pd i fun x => c * Real.exp (-F x)) x) = …
  have e (i) : pd i (fun x => c * Real.exp (-F x)) = fun x => -c * pd i F x * Real.exp (-F x) := by
    rw [pd_mul i (.const _) nE, pd_const, pd_exp i nF]; ext; /-> ⊢ (fun x => 0) x✝ * Real.exp (-F x✝) + c * (fun x => -pd i F x * Real.exp (-F x)) x✝ = -c * pd i F x✝ * Real.exp (-F x✝) -/ ring
  simp only [e, fun i => pd_mul i ((Nice.const (-c)).mul (nF.pd i)) nE, fun i => pd_mul i (.const (-c)) (nF.pd i), pd_const, pd_exp _ nF]
  --> ⊢ ∑ x_1, (x x_1 * (-c * pd x_1 F x * Real.exp (-F x)) - ((0 * pd x_1 F x + -c * pd x_1 (fun x => pd x_1 F x) x) * Real.exp (-F x) + -c * pd x_1 F x * (-pd x_1 F x * Real.exp (-F x)))) = …
  generalize Real.exp (-F x) = y
  --> y : ℝ
  --> ⊢ ∑ x_1, (x x_1 * (-c * pd x_1 F x * y) - (… * y + -c * pd x_1 F x * (-pd x_1 F x * y))) = … * y
  obtain rfl := funext hF
  --> hF : ∀ (x : Sp 4), p * sep 0 x + q * sep 1 x + r * sep 2 x = (fun x => p * sep 0 x + q * sep 1 x + r * sep 2 x) x
  --> nF : Nice fun x => p * sep 0 x + q * sep 1 x + r * sep 2 x
  --> nE : Nice fun x => Real.exp (-(fun x => p * sep 0 x + q * sep 1 x + r * sep 2 x) x)
  --> e : ∀ (i : Fin 4), (pd i fun x => c * Real.exp (-(fun x => p * sep 0 x + q * sep 1 x + r * sep 2 x) x)) = fun x => -c * pd i (fun x => p * sep 0 x + q * sep 1 x + r * sep 2 x) x * Real.exp (-(fun x => p * sep 0 x + q * sep 1 x + r * sep 2 x) x)
  --> ⊢ ∑ x_1, (x x_1 * (-c * pd x_1 (fun x => p * sep 0 x + q * sep 1 x + r * sep 2 x) x * y) - ((0 * pd x_1 (fun x => p * sep 0 x + q * sep 1 x + r * sep 2 x) x + -c * pd x_1 (fun x => pd x_1 (fun x => p * sep 0 x + q * sep 1 x + r * sep 2 x) x) x) * y + -c * pd x_1 (fun x => p * sep 0 x + q * sep 1 x + r * sep 2 x) x * (-pd x_1 (fun x => p * sep 0 x + q * sep 1 x + r * sep 2 x) x * y))) = …
  simp (disch := fun_prop) only [sep, pd_add, pd_mul, pd_sq, pd_const, pd_coord, zero_mul, zero_add, mul_zero, add_zero]
  have r3 : √3 ^ 2 = 3 := by simp
  simp [Fin.sum_univ_four, dU, dV, drift]; grobner

lemma Acts.weak {u v f} (h : Acts u v) (hf : Nice f) : Ex (fun x => ∑ i, pd i f x * pd i u x) = Ex fun x => f x * v x := by
  have nu := h.1
  --> nu : Nice u
  simp only [← h.3, mul_sum]
  --> ⊢ (Ex fun x => ∑ i, pd i f x * pd i u x) = Ex fun x => ∑ i, f x * (x i * pd i u x - pd i (pd i u) x)
  rw [Ex_sum _ (by fun_prop), Ex_sum _ fun i => hf.mul (.sub (by fun_prop) ((nu.pd i).pd i))]
  --> ⊢ (∑ i, Ex fun x => pd i f x * pd i u x) = ∑ i, Ex fun x => f x * (x i * pd i u x - pd i (fun x => pd i u x) x)
  exact sum_congr rfl fun i _ => stein i hf (nu.pd i)

/-- The residual, with sums of Gaussians in place of the squared distances and the repulsion. -/
def resid (u : (ℕ → ℝ) → ℝ) (B D : ℕ → (ℕ → ℝ) → ℝ) (s : ℕ → ℝ) : ℝ :=
  ∑ k ∈ range pairs, (B k s + nearS (s k) * D k s + nearV (s k) * u s) + -lam * u s

structure Trial (u : (ℕ → ℝ) → ℝ) (B D : ℕ → (ℕ → ℝ) → ℝ) : Prop where
  few : pairs ≤ 3
  hu : GS 0 u normU
  hB : ∀ k < pairs, GS 0 (B k) normB
  hD : ∀ k < pairs, GS 0 (D k) normD
  acts : Acts (fun x => u (sep · x)) fun x => ∑ k ∈ range pairs, (B k (sep · x) + sep k x * D k (sep · x))
  cub : |Cub (fun s => u s * u s) - mean 0| ≤ m * tol 6 ∧ |Cub (fun s => u s * resid u B D s) - mean 1| ≤ m * tol 5 ∧
    |Cub (fun s => resid u B D s * resid u B D s) - mean 2| ≤ m * tol 5

lemma trim_eq (x b : ℝ) : trim x b = x := add_sub_cancel_right x b

lemma sum_close {a : ℕ → ℝ} {e τ} (h : ∀ p < m, |a p - stated e p| ≤ τ) : |∑ p ∈ range m, a p - mean e| ≤ m * τ := by
  grw [mean, ← sum_sub_distrib, abs_sum_le_sum_abs]
  --> ⊢ ∑ i ∈ range m, |a i - stated e i| ≤ ↑m * τ
  simpa using sum_le_sum fun p hp => h p (mem_range.1 hp)

def FinalFacts : Prop := lower ≤ upper ∧ upper ≤ rho ∧ mean 1 + errorUR + (lam - upper) * mean 0 + |lam - upper| * errorUU < 0 ∧
  mean 2 + errorRR + (2 * lam - lower - rho) * mean 1 + |2 * lam - lower - rho| * errorUR
    + (lam - lower) * (lam - rho) * mean 0 + |(lam - lower) * (lam - rho)| * errorUU < 0

theorem Trial.bounds {u B D} (T : Trial u B D) (hg : 0 ≤ g) (ha : 0 < a2) (hl : lifted = 1) (base : BaseFacts) (R : RuleFacts)
    (fin : FinalFacts) : GBound (pot pairs g a2) lower ∧ ¬GBound (pot pairs g a2) upper := by
  have hκ := R.signs.1
  --> hκ : 0 ≤ kappa
  have hr : GS (1 / 200) (resid u B D) normR := by
    refine ((GS.sum pairs fun k hk => (((T.hB k hk).weak (by simp)).add (((gs_fit R 1 (d := 1 / 200) (by simp) (hk.trans_le T.few)).mul
      (T.hD k hk)).weak (by simp))).add ((((gs_fit R 0 le_rfl (hk.trans_le T.few)).smul g).mul T.hu).weak (by simp))).add
      ((T.hu.smul (-lam)).weak (by simp))).mono (fun s => by simp [resid, nearS, nearV]) ?_
    --> ⊢ ∑ i ∈ range pairs, (normB + fitNorm 1 (1 / 200) * normD + |g| * fitNorm 0 0 * normU) + |(-lam)| * normU ≤ normR
    rw [sum_const, card_range, nsmul_eq_mul, abs_neg, normR]
  have sU := symm_pot pairs g ha
  --> sU : Symm (pot pairs g a2)
  have nU := sU.nice
  --> nU : Nice (pot pairs g a2)
  obtain ⟨v, hv⟩ : ∃ v : Sp 4 → ℝ, ∀ x, u (sep · x) = v x := ⟨_, fun _ => rfl⟩
  obtain ⟨r, er⟩ : ∃ r : Sp 4 → ℝ, ∀ x, ∑ k ∈ range pairs, (B k (sep · x) + sep k x * D k (sep · x)) + (pot pairs g a2 x - lam) * v x = r x :=
    ⟨_, fun _ => rfl⟩
  have acts := T.acts
  --> acts : Acts (fun x => u fun x_1 => sep x_1 x) fun x => ∑ k ∈ range pairs, ((B k fun x_1 => sep x_1 x) + sep k x * D k fun x_1 => sep x_1 x)
  simp only [hv] at acts
  --> acts : Acts (fun x => v x) …
  have nv : Nice v := acts.1
  have nr : Nice r := by rw [← funext er]; /-> ⊢ Nice fun x => ∑ k ∈ range pairs, ((B k fun x_1 => sep x_1 x) + sep k x * D k fun x_1 => sep x_1 x) + (pot pairs g a2 x - lam) * v x -/ exact acts.2.add ((nU.sub (.const _)).mul nv)
  have sv : Symm v := ⟨nv, by simp [← hv, sep_mirror], by simp [← hv, sep_swap]⟩
  have flat {f C} (h : GS 0 f C) (x) : |f (sep · x)| ≤ C := by simpa using h.le hκ (sep_nonneg · x)
  have e1 (x) : 1 ≤ env x := Real.one_le_exp (by unfold sep; /-> x : Sp 4  ⊢ 0 ≤ ((dU 0 * x 0 + dV 0 * x 1) ^ 2 + (dU 0 * x 2 + dV 0 * x 3) ^ 2 + ((dU 1 * x 0 + dV 1 * x 1) ^ 2 + (dU 1 * x 2 + dV 1 * x 3) ^ 2) + ((dU 2 * x 0 + dV 2 * x 1) ^ 2 + (dU 2 * x 2 + dV 2 * x 3) ^ 2)) / 7 -/ positivity)
  have b1 (x) : |v x| ≤ normU * env x := by
    have := flat T.hu x; rw [hv] at this; /-> this : |v x| ≤ normU -/ exact this.trans (le_mul_of_one_le_right ((abs_nonneg _).trans this) (e1 x))
  have b2 (x) : |resid u B D (sep · x)| ≤ normR * Real.exp (3 * (1 / 200) * kappa) * env x := by
    have := hr.le hκ (sep_nonneg · x)
    --> this : |resid u B D fun x_1 => sep x_1 x| ≤ normR * Real.exp (3 * (1 / 200) * kappa) * Real.exp (1 / 200 * (sep 0 x + sep 1 x + sep 2 x))
    exact this.trans (mul_le_mul_of_nonneg_left (Real.exp_le_exp.2 (by linarith [sep_nonneg 0 x, sep_nonneg 1 x, sep_nonneg 2 x])) (nonneg_of_bound this))
  have mul {x y X Y : ℝ} (a : |x| ≤ X) (b : |y| ≤ Y) : -(X * Y) ≤ x * y ∧ x * y ≤ X * Y := abs_le.1 (norm_mul_le_of_le (a₁ := x) (a₂ := y) a b)
  have b3 (x) : |r x - resid u B D (sep · x)| ≤ slip * env x := by
    have : r x - resid u B D (sep · x) = -∑ k ∈ range pairs,
        ((nearS (sep k x) - sep k x) * D k (sep · x) + (nearV (sep k x) - rep g a2 (sep k x)) * u (sep · x)) := by
      simp only [← er, resid, pot, hv, sub_mul, sum_add_distrib, sum_sub_distrib, sum_mul]; ring
    rw [this, abs_neg]
    --> ⊢ |∑ k ∈ range pairs, (((nearS (sep k x) - sep k x) * D k fun x_1 => sep x_1 x) + (nearV (sep k x) - rep g a2 (sep k x)) * u fun x_1 => sep x_1 x)| ≤ slip * env x
    refine (abs_sum_le_sum_abs _ _).trans ((sum_le_card_nsmul _ _ ((errorS * normD + errorV * normU) * env x) fun k hk => ?_).trans (by simp [slip, mul_assoc]))
    --> k : ℕ;  hk : k ∈ range pairs  ⊢ |… + …| ≤ (errorS * normD + errorV * normU) * env x
    rw [mem_range] at hk
    --> hk : k < pairs
    have up {a e : ℝ} (h : |a| ≤ e * Real.exp (sep k x / 7)) : |a| ≤ e * env x :=
      h.trans (mul_le_mul_of_nonneg_left (Real.exp_le_exp.2 (by
        --> a e : ℝ;  h : |a| ≤ e * Real.exp (sep k x / 7)  ⊢ sep k x / 7 ≤ (sep 0 x + sep 1 x + sep 2 x) / 7
        have := hk.trans_le T.few; clear hk
        --> this : k < 3
        interval_cases k <;> linarith [sep_nonneg 0 x, sep_nonneg 1 x, sep_nonneg 2 x])) (nonneg_of_bound h))
    obtain ⟨_, _⟩ := mul (up (R.errS ha (sep_nonneg k x))) (flat (T.hD k hk) x)
    --> left✝ : -(errorS * env x * normD) ≤ (nearS (sep k x) - sep k x) * D k fun x_1 => sep x_1 x
    --> right✝ : ((nearS (sep k x) - sep k x) * D k fun x_1 => sep x_1 x) ≤ errorS * env x * normD
    obtain ⟨_, _⟩ := mul (up (R.errV hg ha (sep_nonneg k x))) (flat T.hu x)
    --> left✝ : -(errorV * env x * normU) ≤ (nearV (sep k x) - rep g a2 (sep k x)) * u fun x_1 => sep x_1 x
    --> right✝ : ((nearV (sep k x) - rep g a2 (sep k x)) * u fun x_1 => sep x_1 x) ≤ errorV * env x * normU
    exact abs_le.2 ⟨by linarith, by linarith⟩
  obtain ⟨c0, c1, c2⟩ := T.cub
  --> c0 : |(Cub fun s => u s * u s) - mean 0| ≤ ↑m * tol 6
  --> c1 : |(Cub fun s => u s * resid u B D s) - mean 1| ≤ ↑m * tol 5
  --> c2 : |(Cub fun s => resid u B D s * resid u B D s) - mean 2| ≤ ↑m * tol 5
  have uu : |Ex (fun x => v x * v x) - mean 0| ≤ errorUU :=
    ((T.hu.mul T.hu).near (by simp) R (nv.mul nv) (ξ := 0) (by simp [hv]) c0).trans (by simp [errorUU])
  have ur : |Ex (fun x => v x * r x) - mean 1| ≤ errorUR := (T.hu.mul hr).near (by norm_num) R (nv.mul nr) (fun x => by
    --> x : Sp 4
    --> ⊢ |v x * r x - (u fun x_1 => sep x_1 x) * resid u B D fun x_1 => sep x_1 x| ≤ normU * slip * env x ^ 2
    obtain ⟨_, _⟩ := mul (b1 x) (b3 x); simp only [hv]; exact abs_le.2 ⟨by linarith, by linarith⟩) c1
  have rr : |Ex (fun x => r x * r x) - mean 2| ≤ errorRR := (hr.mul hr).near (by norm_num) R (nr.mul nr) (fun x => by
    --> x : Sp 4
    --> ⊢ |r x * r x - (resid u B D fun x_1 => sep x_1 x) * resid u B D fun x_1 => sep x_1 x| ≤ slip * (2 * normR * Real.exp (3 * (1 / 200) * kappa) + slip) * env x ^ 2
    obtain ⟨_, _⟩ := mul (b2 x) (b3 x); obtain ⟨_, _⟩ := mul (b3 x) (b3 x); exact abs_le.2 ⟨by linarith, by linarith⟩) c2
  generalize pot pairs g a2 = U, bazley_fox hg ha base = gap at *
  --> U : Sp 4 → ℝ
  --> gap : ∃ φ, Nice φ ∧ ∀ (f : Sp 4 → ℝ), Symm f → 0 ≤ En U rho f + ↑lifted * (Ex fun x => f x * φ x) ^ 2
  --> sU : Symm U;  nU : Nice U;  er : ∀ (x : Sp 4), … + (U x - lam) * v x = r x
  --> ⊢ GBound U lower ∧ ¬GBound U upper
  have eq (E : ℝ) (f) (hf : Nice f) :
      Ex (fun x => ∑ i, pd i f x * pd i v x + (U x - E) * (f x * v x)) = Ex fun x => f x * (r x + (lam - E) * v x) := by
    rw [Ex_add (by fun_prop) (by fun_prop), acts.weak hf, ← Ex_add (hf.mul acts.2) (by fun_prop)]
    --> ⊢ (Ex fun x => f x * ∑ k ∈ range pairs, ((B k fun x_1 => sep x_1 x) + sep k x * D k fun x_1 => sep x_1 x) + (U x - E) * (f x * v x)) = …
    exact Ex_congr fun x => by rw [← er]; /-> x : Sp 4  ⊢ … = f x * (∑ k ∈ range pairs, ((B k fun x_1 => sep x_1 x) + sep k x * D k fun x_1 => sep x_1 x) + (U x - lam) * v x + (lam - E) * v x) -/ ring
  have lin (a : ℝ) : Ex (fun x => v x * (r x + a * v x)) = Ex (fun x => v x * r x) + a * Ex fun x => v x * v x := by
    rw [← Ex_smul, ← Ex_add (by fun_prop) (by fun_prop)]; /-> ⊢ (Ex fun x => v x * (r x + a * v x)) = Ex fun x => v x * r x + a * (v x * v x) -/ exact Ex_congr fun x => by ring
  have quad (a : ℝ) : Ex (fun x => (r x + a * v x) * (r x + a * v x)) =
      Ex (fun x => r x * r x) + 2 * a * Ex (fun x => v x * r x) + a ^ 2 * Ex fun x => v x * v x := by
    rw [← Ex_smul, ← Ex_smul, ← Ex_add (by fun_prop) (by fun_prop), ← Ex_add (by fun_prop) (by fun_prop)]; /-> ⊢ … = Ex fun x => r x * r x + 2 * a * (v x * r x) + a ^ 2 * (v x * v x) -/ exact Ex_congr fun x => by ring
  obtain ⟨-, f1, f2, f3⟩ := fin
  --> f1 : upper ≤ rho;  f2 : mean 1 + errorUR + (lam - upper) * mean 0 + |lam - upper| * errorUU < 0
  --> f3 : mean 2 + errorRR + (2 * lam - lower - rho) * mean 1 + |2 * lam - lower - rho| * errorUR + (lam - lower) * (lam - rho) * mean 0 + |(lam - lower) * (lam - rho)| * errorUU < 0
  have ray : Ex (fun x => v x * r x) + (lam - upper) * Ex (fun x => v x * v x) < 0 := by
    linarith [(mul (le_refl |lam - upper|) uu).2, (abs_le.1 ur).2]
  obtain ⟨φ, nφ, gap⟩ := gap
  --> φ : Sp 4 → ℝ;  nφ : Nice φ
  --> gap : ∀ (f : Sp 4 → ℝ), Symm f → 0 ≤ En U rho f + ↑lifted * (Ex fun x => f x * φ x) ^ 2
  refine ⟨lowdin sU sv (by fun_prop) nφ (by simpa only [hl, Nat.cast_one, one_mul] using gap) (eq rho) ?_ ?_, fun h => ray.not_ge ?_⟩
  --> ⊢ (Ex fun x => v x * (r x + (lam - rho) * v x)) < 0
  · rw [lin]; /-> ⊢ ((Ex fun x => v x * r x) + (lam - rho) * Ex fun x => v x * v x) < 0 -/ linarith [mul_le_mul_of_nonneg_right f1 (Ex_nonneg fun x => mul_self_nonneg (v x))]
  --> ⊢ ((Ex fun x => (r x + (lam - rho) * v x) * (r x + (lam - rho) * v x)) + (rho - lower) * Ex fun x => v x * (r x + (lam - rho) * v x)) ≤ 0
  · rw [quad, lin]
    --> ⊢ (((Ex fun x => r x * r x) + 2 * (lam - rho) * Ex fun x => v x * r x) + (lam - rho) ^ 2 * Ex fun x => v x * v x) + (rho - lower) * ((Ex fun x => v x * r x) + (lam - rho) * Ex fun x => v x * v x) ≤ 0
    linarith [(mul (le_refl |(lam - lower) * (lam - rho)|) uu).2, (mul (le_refl |2 * lam - lower - rho|) ur).2, (abs_le.1 rr).2]
  --> h : GBound U upper  ⊢ 0 ≤ (Ex fun x => v x * r x) + (lam - upper) * Ex fun x => v x * v x
  · rw [← lin, ← eq _ v nv]; /-> ⊢ 0 ≤ Ex fun x => ∑ i, pd i v x * pd i v x + (U x - upper) * (v x * v x) -/ simpa only [En, grad2, sq] using h v nv

end Dip
end

/-! ## The function for three molecules, and its cubature -/
noncomputable section
namespace Dip
open Finset Numerics

def S3 (n : ℕ) (F : ℕ → ℕ → ℕ → ℝ) : ℝ := ∑ i ∈ range n, ∑ j ∈ range n, ∑ k ∈ range n, F i j k
lemma S3_congr {n F G} (h : ∀ i j k, F i j k = G i j k) : S3 n F = S3 n G := by simp only [S3, h]
lemma S3_left (n F) : S3 n F = S3 n fun i j k => F j i k := sum_comm
lemma S3_right (n F) : S3 n F = S3 n fun i j k => F i k j := sum_congr rfl fun _ _ => sum_comm

lemma coef_left (i j k) : coef i j k = coef j i k := by
  simp only [coef, middle, max_left_comm i, min_left_comm i, add_comm i]
lemma coef_right (i j k) : coef i j k = coef i k j := by
  simp only [coef, middle, max_comm j, min_comm j, add_right_comm _ j]

lemma copies_sum (p q r) : copies p q r + copies q p r + copies p r q + copies r p q + copies q r p + copies r q p = 6 := by
  wlog h1 : q ≤ p generalizing p q r
  --> this : ∀ (p q r : ℕ), q ≤ p → copies p q r + copies q p r + copies p r q + copies r p q + copies q r p + copies r q p = 6
  --> h1 : ¬q ≤ p
  · have := this q p r (by omega); /-> this : copies q p r + copies p q r + copies q r p + copies r q p + copies p r q + copies r p q = 6 -/ omega
  --> h1 : q ≤ p
  wlog h2 : r ≤ q generalizing p q r
  --> this : ∀ (p q r : ℕ), q ≤ p → r ≤ q → copies p q r + copies q p r + copies p r q + copies r p q + copies q r p + copies r q p = 6
  --> h2 : ¬r ≤ q
  · have a := this p r q; have b := this r p q; /-> a : r ≤ p → q ≤ r → copies p r q + copies r p q + copies p q r + copies q p r + copies r q p + copies q r p = 6;  b : p ≤ r → q ≤ p → copies r p q + copies p r q + copies r q p + copies q r p + copies p q r + copies q p r = 6 -/ omega
  --> h2 : r ≤ q
  rcases h1.eq_or_lt with rfl | h1 <;> rcases h2.eq_or_lt with rfl | h2 <;> unfold copies <;> grind (splits := 40)

lemma S3_copies (n) (F : ℕ → ℕ → ℕ → ℝ) (l : ∀ i j k, F i j k = F j i k) (r : ∀ i j k, F i j k = F i k j) :
    S3 n (fun p q r => copies p q r * F p q r) = S3 n F := by
  let T (c : ℕ → ℕ → ℕ → ℕ) := S3 n fun p q r => c p q r * F p q r
  have a (c) : T c = T fun i j k => c j i k := (S3_left _ _).trans (S3_congr fun i j k => by rw [l])
  have b (c) : T c = T fun i j k => c i k j := (S3_right _ _).trans (S3_congr fun i j k => by rw [r])
  have : T copies + T (fun p q r => copies q p r) + T (fun p q r => copies p r q) + T (fun p q r => copies r p q)
      + T (fun p q r => copies q r p) + T (fun p q r => copies r q p) = (6 : ℕ) * S3 n F := by
    simp only [T, S3, ← sum_add_distrib, ← add_mul, ← Nat.cast_add, copies_sum, mul_sum]
  change T copies = _
  --> ⊢ T copies = S3 n F
  push_cast at this
  --> this : … = 6 * S3 n F
  linarith [a copies, b copies, a fun p q r => copies p r q, b fun p q r => copies q p r, a fun p q r => copies r p q]

def Lin (w : ℝ → ℝ → ℝ → ℝ) (s : ℕ → ℝ) : ℝ :=
  S3 n fun i j k => coef i j k * w (beta i) (beta j) (beta k) * gau (tri (beta i) (beta j) (beta k)) s
def normOf (w : ℝ → ℝ → ℝ → ℝ) : ℝ := S3 n fun i j k => |coef i j k * w (beta i) (beta j) (beta k)| * (heavy i * heavy j * heavy k)
def turn (w : ℝ → ℝ → ℝ → ℝ) (k : ℕ) (x y z : ℝ) : ℝ := tri (w x y z) (w y x z) (w z x y) k

lemma norm_turn (w k) : normOf (turn w k) = normOf w := by
  have a (w) : normOf (fun x y z => w y x z) = normOf w := (S3_left _ _).trans (S3_congr fun i j k => by rw [coef_left]; /-> i j : ℕ  ⊢ |coef i j k * (fun x y z => w y x z) (beta j) (beta i) (beta k)| * (heavy j * heavy i * heavy k) = |coef i j k * w (beta i) (beta j) (beta k)| * (heavy i * heavy j * heavy k) -/ ring)
  have b (w) : normOf (fun x y z => w x z y) = normOf w := (S3_right _ _).trans (S3_congr fun i j k => by rw [coef_right]; /-> i j : ℕ  ⊢ |coef i j k * (fun x y z => w x z y) (beta i) (beta k) (beta j)| * (heavy i * heavy k * heavy j) = |coef i j k * w (beta i) (beta j) (beta k)| * (heavy i * heavy j * heavy k) -/ ring)
  rcases k with _ | _ | k
  --> ⊢ normOf (turn w 0) = normOf w
  exacts [rfl, a w, (b fun x y z => w y x z).trans (a w)]

def multU (_ : ℕ → ℝ) (_ _ _ : ℝ) : ℝ := 1
def multR (s : ℕ → ℝ) (x y z : ℝ) : ℝ := 4 * (x + y + z) + nearS (s 0) * drift x y z + nearS (s 1) * drift y x z + nearS (s 2) * drift z x y
  + (nearV (s 0) + nearV (s 1) + nearV (s 2) - lam)
def trialU := Lin fun _ _ _ => 1
def trialR (s : ℕ → ℝ) := Lin (multR s) s

def Bose (f : (ℕ → ℝ) → ℝ) : Prop := ∀ x y z, f (tri x y z) = f (tri y x z) ∧ f (tri x y z) = f (tri x z y)

lemma bose : Bose trialU ∧ Bose trialR := by
  constructor <;> refine fun x y z => ⟨(S3_left _ _).trans (S3_congr fun i j k => ?_), (S3_right _ _).trans (S3_congr fun i j k => ?_)⟩
  --> x y z : ℝ;  i j k : ℕ
  --> ⊢ coef j i k * (fun x x_1 x_2 => 1) (beta j) (beta i) (beta k) * gau (tri (beta j) (beta i) (beta k)) (tri x y z) = coef i j k * (fun x x_1 x_2 => 1) (beta i) (beta j) (beta k) * gau (tri (beta i) (beta j) (beta k)) (tri y x z)
  all_goals first | rw [coef_left j i k] | rw [coef_right i k j]
  --> ⊢ coef i j k * … * … = …
  all_goals simp only [multR, gau, tri, neg_add, Real.exp_add, drift]; ring

abbrev Grid3 := ℕ → ℕ → ℕ → ℝ
def atNodes (f : (ℕ → ℝ) → ℝ) : Grid3 := fun p q r => f (tri (sNode r) (sNode q) (sNode p))
/-- A sum of Gaussians at the nodes, without the terms that are tiny there. -/
def Cut (w : (ℕ → ℝ) → ℝ → ℝ → ℝ → ℝ) : Grid3 := fun p q r => ∑ i ∈ range (reach r), ∑ j ∈ range (reach q), ∑ k ∈ range (reach p),
  atNodes (fun s => coef i j k * w s (beta i) (beta j) (beta k) * gau (tri (beta i) (beta j) (beta k)) s) p q r
def layer (F G : Grid3) (p : ℕ) : ℝ := ∑ q ∈ range (p + 1), ∑ r ∈ range (q + 1), copies p q r * (wgt p q r * (F p q r * G p q r))

lemma slab_eq (p) (mono : ∀ q ≤ p, ∀ r ≤ q, reach r ≤ reach q) :
    slab p = misfit p (layer (Cut multU) (Cut multU) p) (layer (Cut multU) (Cut multR) p) (layer (Cut multR) (Cut multR) p) := by
  unfold slab
  extract_lets X T T0 T1 T2 T3 U V both W Y res
  --> X : ℕ → ℕ → ℝ;  T : ℕ → ℕ → ℕ → ℝ;  T0 T1 T2 T3 : ℕ → ℕ → ℝ;  U V : ℕ → ℕ → ℕ → ℝ;  both W : ℕ → ℕ → ℝ
  --> Y : ℕ → ℕ → ℕ → ℝ;  res : ℕ → ℕ → ℝ
  --> ⊢ misfit p (∑ q ∈ range (p + 1), ∑ r ∈ range (q + 1), W q r * (Y q r 0 * Y q r 0)) (∑ q ∈ range (p + 1), ∑ r ∈ range (q + 1), W q r * (Y q r 0 * res q r)) (∑ q ∈ range (p + 1), ∑ r ∈ range (q + 1), W q r * (res q r * res q r)) = …
  have hT (i j e) : T (max i j) (min i j) e = ∑ k ∈ range (reach p), coef i j k * X e k := by
    rcases le_total j i with h | h
    --> h : j ≤ i
    · simp [T, h]
    --> h : i ≤ j
    · simp [T, h, coef_left j i]
  have key (q r) (h : ¬q < r) (hq : reach r ≤ reach q) : Y q r 0 = Cut multU p q r ∧ res q r = Cut multR p q r := by
    simp only [res, Y, if_neg h, mul_sum, ← sum_add_distrib]
    --> ⊢ ∑ i ∈ range (reach r), V 0 q i * gauss r i = Cut multU p q r ∧ ∑ x ∈ range (reach r), (V 2 q x * gauss r x + fitS r * (V 1 q x * gauss r x) + (fitV p + fitV q + fitV r - lam) * (V 0 q x * gauss r x)) = Cut multR p q r
    constructor <;> refine sum_congr rfl fun i hi => ?_ <;>
      simp only [V, U, if_neg ((mem_range.1 hi).trans_le hq).not_ge, trim_eq, T3, T2, T1, T0, hT, X, Nat.reduceEqDiff, one_ne_zero, if_true, if_false] <;>
      simp only [mul_sum, sum_mul, ← sum_add_distrib, ← sum_sub_distrib] <;> refine sum_congr rfl fun j _ => sum_congr rfl fun k _ => ?_ <;>
      simp only [atNodes, multU, multR, gauss, trim_eq, gau, tri, neg_add, Real.exp_add, drift, fitS, fitV, coef_left j i] <;> ring
  congr 1 <;> refine sum_congr rfl fun q hq => sum_congr rfl fun r hr => ?_ <;> rw [mem_range_succ_iff] at hq hr <;>
    simp only [W, if_neg hr.not_gt, key q r hr.not_gt (mono q hq r hr), both, rough, trim_eq, wgt, mul_assoc (copies p q r : ℝ)]

def SlabFacts : Prop := (∀ i < 3, 0 ≤ largest i) ∧ (∀ i < n, beta i ≤ largest 0) ∧
  (∀ p < m, |fitS p| ≤ largest 1 ∧ |fitV p| ≤ largest 1 ∧ reach p ≤ n ∧ ∀ i < n, i < reach p ∨ Real.exp (-(beta i * sNode p)) ≤ largest 2) ∧
  (∀ q < m, ∀ r < q + 1, reach r ≤ reach q) ∧ dropped ≤ m * tol 5 / 2 ∧ dropped ≤ m * tol 6 / 2 ∧ ∀ p < m, slab (m - 1 - p) ≤ 0

lemma S3_abs {n} {F G : Grid3} (h : ∀ i < n, ∀ j < n, ∀ k < n, |F i j k| ≤ G i j k) : |S3 n F| ≤ S3 n G := by
  simp only [← mem_range] at h
  --> h : ∀ i ∈ range n, ∀ j ∈ range n, ∀ k ∈ range n, |F i j k| ≤ G i j k
  exact norm_sum_le_of_le (E := ℝ) _ fun i hi => norm_sum_le_of_le _ fun j hj => norm_sum_le_of_le _ fun k hk => h i hi j hj k hk

def Close (w : (ℕ → ℝ) → ℝ → ℝ → ℝ → ℝ) : Prop := ∀ p < m, ∀ q < m, ∀ r < m, |atNodes (fun s => Lin (w s) s) p q r| ≤ factorMost * normU ∧
  |Cut w p q r| ≤ factorMost * normU ∧ |atNodes (fun s => Lin (w s) s) p q r - Cut w p q r| ≤ largest 2 * (factorMost * normU)

lemma close (R : RuleFacts) (h : SlabFacts) {w : (ℕ → ℝ) → ℝ → ℝ → ℝ → ℝ}
    (hw : ∀ p < m, ∀ q < m, ∀ r < m, ∀ i < n, ∀ j < n, ∀ k < n, |w (tri (sNode r) (sNode q) (sNode p)) (beta i) (beta j) (beta k)| ≤ factorMost) :
    Close w := fun p hp q hq r hr => by
  --> ⊢ |atNodes (fun s => Lin (w s) s) p q r| ≤ factorMost * normU ∧ |Cut w p q r| ≤ factorMost * normU ∧ |atNodes (fun s => Lin (w s) s) p q r - Cut w p q r| ≤ largest 2 * (factorMost * normU)
  obtain ⟨hκ, -, -, -, -, -, -, hb, hs, -⟩ := R.signs
  --> hκ : 0 ≤ kappa;  hb : ∀ i < n, 0 ≤ beta i;  hs : ∀ p < m, 0 ≤ sNode p
  obtain ⟨l0, -, hn, -⟩ := h
  --> l0 : ∀ i < 3, 0 ≤ largest i
  --> hn : ∀ p < m, |fitS p| ≤ largest 1 ∧ |fitV p| ≤ largest 1 ∧ reach p ≤ n ∧ ∀ i < n, i < reach p ∨ Real.exp (-(beta i * sNode p)) ≤ largest 2
  have hw := hw p hp q hq r hr
  --> hw : ∀ i < n, ∀ j < n, ∀ k < n, |w (tri (sNode r) (sNode q) (sNode p)) (beta i) (beta j) (beta k)| ≤ factorMost
  have bound (G : Grid3) (θ : ℝ) (hG : ∀ i < n, ∀ j < n, ∀ k < n, |G i j k| ≤ θ) :
      |S3 n fun i j k => coef i j k * w (tri (sNode r) (sNode q) (sNode p)) (beta i) (beta j) (beta k) * G i j k| ≤ θ * (factorMost * normU) := by
    simp only [normU, mul_sum]
    --> ⊢ … ≤ ∑ x ∈ range n, ∑ x_1 ∈ range n, ∑ i ∈ range n, θ * (factorMost * (|coef x x_1 i| * (heavy x * heavy x_1 * heavy i)))
    refine S3_abs fun i hi j hj k hk => ?_
    --> i : ℕ;  hi : i < n;  j : ℕ;  hj : j < n;  k : ℕ;  hk : k < n
    --> ⊢ |…| ≤ θ * (factorMost * (|coef i j k| * (heavy i * heavy j * heavy k)))
    have hv {i} (hi : i < n) : 1 ≤ heavy i := Real.one_le_exp (mul_nonneg hκ (hb i hi))
    have a := hw i hi j hj k hk; have b := hG i hi j hj k hk
    --> a : |w (tri (sNode r) (sNode q) (sNode p)) (beta i) (beta j) (beta k)| ≤ factorMost
    --> b : |G i j k| ≤ θ
    have a0 := (abs_nonneg _).trans a; have b0 := (abs_nonneg _).trans b
    --> a0 : 0 ≤ factorMost;  b0 : 0 ≤ θ
    grw [abs_mul, abs_mul, a, b, ← one_le_mul_of_one_le_of_one_le (one_le_mul_of_one_le_of_one_le (hv hi) (hv hj)) (hv hk)]; /-> ⊢ |coef i j k| * factorMost * θ ≤ θ * (factorMost * (|coef i j k| * 1)) -/ linarith
  have ind {p} (hp : p < m) (f : ℕ → ℝ) : ∑ i ∈ range (reach p), f i = ∑ i ∈ range n, (if i < reach p then 1 else 0) * f i := by
    simp only [boole_mul, ← sum_filter]; congr 1; ext i; have := (hn p hp).2.2.1; simp; /-> i : ℕ;  this : reach p ≤ n  ⊢ i < reach p → i < n -/ omega
  let G : Grid3 := fun i j k => gau (tri (beta i) (beta j) (beta k)) (tri (sNode r) (sNode q) (sNode p))
  let I : Grid3 := fun i j k => if i < reach r ∧ j < reach q ∧ k < reach p then G i j k else 0
  have e : Cut w p q r = S3 n fun i j k => coef i j k * w (tri (sNode r) (sNode q) (sNode p)) (beta i) (beta j) (beta k) * I i j k := by
    simp only [Cut, ind hp, ind hq, ind hr, mul_sum]
    --> ⊢ ∑ x ∈ range n, ∑ x_1 ∈ range n, ∑ i ∈ range n, (if x < reach r then 1 else 0) * ((if x_1 < reach q then 1 else 0) * ((if i < reach p then 1 else 0) * atNodes (fun s => coef x x_1 i * w s (beta x) (beta x_1) (beta i) * gau (tri (beta x) (beta x_1) (beta i)) s) p q r)) = …
    exact S3_congr fun i j k => by simp only [I, G, atNodes, ite_and]; split_ifs <;> simp
  have one {i p} (hi : i < n) (hp : p < m) : Real.exp (-(beta i * sNode p)) ≤ 1 := by simpa using mul_nonneg (hb i hi) (hs p hp)
  have eG (i j k) : |G i j k| = Real.exp (-(beta i * sNode r)) * Real.exp (-(beta j * sNode q)) * Real.exp (-(beta k * sNode p)) := by
    simp only [G, gau, tri, Real.abs_exp]; /-> ⊢ Real.exp (-(beta i * sNode r + beta j * sNode q + beta k * sNode p)) = … -/ simp only [neg_add, Real.exp_add]
  have g1 (i) (hi : i < n) (j) (hj : j < n) (k) (hk : k < n) : |G i j k| ≤ 1 := by grw [eG, one hi hr, one hj hq, one hk hp]; /-> ⊢ 1 * 1 * 1 ≤ 1 -/ simp
  rw [e]
  --> ⊢ … ∧ |S3 n fun i j k => coef i j k * w (tri (sNode r) (sNode q) (sNode p)) (beta i) (beta j) (beta k) * I i j k| ≤ factorMost * normU ∧ |… - S3 n fun i j k => coef i j k * w (tri (sNode r) (sNode q) (sNode p)) (beta i) (beta j) (beta k) * I i j k| ≤ largest 2 * (factorMost * normU)
  refine ⟨(bound G 1 g1).trans_eq (one_mul _), (bound I 1 fun i hi j hj k hk => ?_).trans_eq (one_mul _),
    le_trans (le_of_eq ?_) (bound (fun i j k => G i j k - I i j k) _ fun i hi j hj k hk => ?_)⟩
  --> i : ℕ;  hi : i < n;  j : ℕ;  hj : j < n;  k : ℕ;  hk : k < n  ⊢ |I i j k| ≤ 1
  · simp only [I]; split_ifs; /-> h✝ : i < reach r ∧ j < reach q ∧ k < reach p  ⊢ |G i j k| ≤ 1 -/ exacts [g1 i hi j hj k hk, by simp]
  --> ⊢ … = |S3 n fun i j k => coef i j k * w (tri (sNode r) (sNode q) (sNode p)) (beta i) (beta j) (beta k) * (G i j k - I i j k)|
  · simp only [atNodes, Lin, S3, mul_sub, sum_sub_distrib, G]
  --> i : ℕ;  hi : i < n;  j : ℕ;  hj : j < n;  k : ℕ;  hk : k < n  ⊢ |G i j k - I i j k| ≤ largest 2
  have t := l0 2 (by simp)
  --> t : 0 ≤ largest 2
  simp only [I]; split_ifs with c
  --> c : i < reach r ∧ j < reach q ∧ k < reach p  ⊢ |G i j k - G i j k| ≤ largest 2
  · simpa
  --> c : ¬(i < reach r ∧ j < reach q ∧ k < reach p)  ⊢ |G i j k - 0| ≤ largest 2
  rw [sub_zero, eG]; simp only [not_and_or] at c
  --> c : ¬i < reach r ∨ ¬j < reach q ∨ ¬k < reach p
  --> ⊢ Real.exp (-(beta i * sNode r)) * Real.exp (-(beta j * sNode q)) * Real.exp (-(beta k * sNode p)) ≤ largest 2
  rcases c with c | c | c
  --> c : ¬i < reach r
  · grw [one hj hq, one hk hp, ((hn r hr).2.2.2 i hi).resolve_left c]; /-> ⊢ largest 2 * 1 * 1 ≤ largest 2 -/ simp
  --> c : ¬j < reach q
  · grw [one hi hr, one hk hp, ((hn q hq).2.2.2 j hj).resolve_left c]; /-> ⊢ 1 * largest 2 * 1 ≤ largest 2 -/ simp
  --> c : ¬k < reach p
  · grw [one hi hr, one hj hq, ((hn p hp).2.2.2 k hk).resolve_left c]; /-> ⊢ 1 * 1 * largest 2 ≤ largest 2 -/ simp

lemma both_close (R : RuleFacts) (h : SlabFacts) : Close multU ∧ Close multR := by
  obtain ⟨-, -, -, -, -, -, -, hb, -⟩ := R.signs
  --> hb : ∀ i < n, 0 ≤ beta i
  have l0 := h.1 0 (by simp); have l1 := h.1 1 (by simp); have top := h.2.1; have hn := h.2.2.1
  --> l0 : 0 ≤ largest 0;  l1 : 0 ≤ largest 1;  top : ∀ i < n, beta i ≤ largest 0
  --> hn : ∀ p < m, |fitS p| ≤ largest 1 ∧ |fitV p| ≤ largest 1 ∧ reach p ≤ n ∧ ∀ i < n, i < reach p ∨ Real.exp (-(beta i * sNode p)) ≤ largest 2
  refine ⟨close R h fun _ _ _ _ _ _ _ _ _ _ _ _ => ?_, close R h fun p hp q hq r hr i hi j hj k hk => ?_⟩
  --> x✝¹¹ : ℕ;  x✝¹⁰ : x✝¹¹ < m;  x✝⁹ : ℕ;  x✝⁸ : x✝⁹ < m;  x✝⁷ : ℕ;  x✝⁶ : x✝⁷ < m;  x✝⁵ : ℕ
  --> x✝⁴ : x✝⁵ < n;  x✝³ : ℕ;  x✝² : x✝³ < n;  x✝¹ : ℕ;  x✝ : x✝¹ < n
  --> ⊢ |multU (tri (sNode x✝⁷) (sNode x✝⁹) (sNode x✝¹¹)) (beta x✝⁵) (beta x✝³) (beta x✝¹)| ≤ factorMost
  · rw [multU, abs_one, factorMost, add_assoc, add_assoc]; /-> ⊢ 1 ≤ 1 + (12 * largest 0 + (3 * largest 1 * (1 + 2 * largest 0 + 10 * largest 0 ^ 2) + |lam|)) -/ exact le_add_of_nonneg_right (by positivity)
  --> p : ℕ;  hp : p < m;  q : ℕ;  hq : q < m;  r : ℕ;  hr : r < m;  i : ℕ;  hi : i < n;  j : ℕ;  hj : j < n
  --> k : ℕ;  hk : k < n
  --> ⊢ |multR (tri (sNode r) (sNode q) (sNode p)) (beta i) (beta j) (beta k)| ≤ factorMost
  have d {p i j k} (hp : p < m) (hi : i < n) (hj : j < n) (hk : k < n) :
      |4 * beta i + nearS (sNode p) * drift (beta i) (beta j) (beta k) + nearV (sNode p)|
        ≤ 4 * largest 0 + largest 1 * (2 * (largest 0 * largest 0 + largest 0 * (1 + 2 * largest 0 + largest 0 + largest 0))) + largest 1 := by
    have b {i} (hi : i < n) : ‖beta i‖ ≤ largest 0 := (abs_of_nonneg (hb i hi)).trans_le (top i hi)
    rw [← Real.norm_eq_abs, drift]
    --> ⊢ ‖4 * beta i + nearS (sNode p) * (2 * (beta j * beta k - beta i * (1 + 2 * beta i + beta j + beta k))) + nearV (sNode p)‖ ≤ …
    exact norm_add_le_of_le (norm_add_le_of_le (norm_mul_le_of_le (by simp) (b hi)) (norm_mul_le_of_le (hn p hp).1 (norm_mul_le_of_le (by simp)
      (norm_sub_le_of_le (norm_mul_le_of_le (b hj) (b hk)) (norm_mul_le_of_le (b hi) (norm_add_le_of_le (norm_add_le_of_le
      (norm_add_le_of_le (by simp) (norm_mul_le_of_le (by simp) (b hi))) (b hj)) (b hk))))))) (hn p hp).2.1
  obtain ⟨_, _⟩ := abs_le.1 (d hr hi hj hk); obtain ⟨_, _⟩ := abs_le.1 (d hq hj hi hk); obtain ⟨_, _⟩ := abs_le.1 (d hp hk hi hj)
  --> left✝² : -(4 * largest 0 + largest 1 * (2 * (largest 0 * largest 0 + largest 0 * (1 + 2 * largest 0 + largest 0 + largest 0))) + largest 1) ≤ 4 * beta i + nearS (sNode r) * drift (beta i) (beta j) (beta k) + nearV (sNode r)
  --> right✝² : 4 * beta i + nearS (sNode r) * drift (beta i) (beta j) (beta k) + nearV (sNode r) ≤ 4 * largest 0 + largest 1 * (2 * (largest 0 * largest 0 + largest 0 * (1 + 2 * largest 0 + largest 0 + largest 0))) + largest 1
  --> left✝¹ : -(4 * largest 0 + largest 1 * (2 * (largest 0 * largest 0 + largest 0 * (1 + 2 * largest 0 + largest 0 + largest 0))) + largest 1) ≤ 4 * beta j + nearS (sNode q) * drift (beta j) (beta i) (beta k) + nearV (sNode q)
  --> right✝¹ : 4 * beta j + nearS (sNode q) * drift (beta j) (beta i) (beta k) + nearV (sNode q) ≤ 4 * largest 0 + largest 1 * (2 * (largest 0 * largest 0 + largest 0 * (1 + 2 * largest 0 + largest 0 + largest 0))) + largest 1
  --> left✝ : -(4 * largest 0 + largest 1 * (2 * (largest 0 * largest 0 + largest 0 * (1 + 2 * largest 0 + largest 0 + largest 0))) + largest 1) ≤ 4 * beta k + nearS (sNode p) * drift (beta k) (beta i) (beta j) + nearV (sNode p)
  --> right✝ : 4 * beta k + nearS (sNode p) * drift (beta k) (beta i) (beta j) + nearV (sNode p) ≤ 4 * largest 0 + largest 1 * (2 * (largest 0 * largest 0 + largest 0 * (1 + 2 * largest 0 + largest 0 + largest 0))) + largest 1
  simp only [multR, tri, factorMost]
  --> ⊢ |4 * (beta i + beta j + beta k) + nearS (sNode r) * drift (beta i) (beta j) (beta k) + nearS (sNode q) * drift (beta j) (beta i) (beta k) + nearS (sNode p) * drift (beta k) (beta i) (beta j) + (nearV (sNode r) + nearV (sNode q) + nearV (sNode p) - lam)| ≤ 1 + 12 * largest 0 + 3 * largest 1 * (1 + 2 * largest 0 + 10 * largest 0 ^ 2) + |lam|
  exact abs_le.2 ⟨by linarith [le_abs_self lam], by linarith [neg_abs_le lam]⟩

lemma cub_close (R : RuleFacts) {v w} (cv : Close v) (cw : Close w) (a : Bose fun s => Lin (v s) s) (b : Bose fun s => Lin (w s) s) {e τ}
    (hd : dropped ≤ m * τ / 2) (h : ∀ p < m, |layer (Cut v) (Cut w) p - stated e p| ≤ τ / 2) :
    |Cub (fun s => Lin (v s) s * Lin (w s) s) - mean e| ≤ m * τ := by
  obtain ⟨-, -, -, -, -, -, -, -, -, -, hq⟩ := R.signs
  --> hq : ∀ t < Q, 0 ≤ tNode t ∧ 0 ≤ tWeight t ∧ ∑ p ∈ range m, |hankel p t| ≤ hankelMost
  suffices |Cub (fun s => Lin (v s) s * Lin (w s) s) - ∑ p ∈ range m, layer (Cut v) (Cut w) p| ≤ dropped from
    (abs_sub_le _ _ _).trans ((add_le_add this (sum_close h)).trans (by linarith))
  --> ⊢ |(Cub fun s => Lin (v s) s * Lin (w s) s) - ∑ p ∈ range m, layer (Cut v) (Cut w) p| ≤ dropped
  have e1 : ∑ p ∈ range m, layer (Cut v) (Cut w) p = S3 m fun p q r => copies p q r * (wgt p q r * (Cut v p q r * Cut w p q r)) :=
    sum_congr rfl fun p hp => sum_subset_zero_on_sdiff (by simpa using hp)
      (fun q hq => sum_eq_zero fun r _ => by simp at hq; simp [copies, hq.2]) fun q hq =>
        sum_subset (by simp at hp hq ⊢; omega) fun r _ hr => by simp at hr; /-> p : ℕ;  hp : p ∈ range m;  q : ℕ;  hq : q ∈ range (p + 1);  r : ℕ;  x✝ : r ∈ range m;  hr : q < r  ⊢ ↑(copies p q r) * (wgt p q r * (Cut v p q r * Cut w p q r)) = 0 -/ simp [copies, hr]
  have e2 : _ = Cub fun s => Lin (v s) s * Lin (w s) s := S3_copies m _
    (fun p q r => congrArg₂ _ (sum_congr rfl fun _ _ => by ring) (congrArg₂ _ (a _ _ _).2 (b _ _ _).2))
    fun p q r => congrArg₂ _ (sum_congr rfl fun _ _ => by ring) (congrArg₂ _ (a _ _ _).1 (b _ _ _).1)
  --> e2 : (S3 m fun p q r => ↑(copies p q r) * (wgt p q r * (fun s => Lin (v s) s * Lin (w s) s) (tri (sNode r) (sNode q) (sNode p)))) = Cub fun s => Lin (v s) s * Lin (w s) s
  have e3 := S3_copies m (fun p q r => (∑ t ∈ range Q, tWeight t / 3 * |spread p t| * |spread q t| * |spread r t|) * (2 * largest 2 * (factorMost * normU) ^ 2))
    (fun _ _ _ => congrArg (· * _) (sum_congr rfl fun _ _ => by ring)) fun _ _ _ => congrArg (· * _) (sum_congr rfl fun _ _ => by ring)
  --> e3 : (S3 m fun p q r => ↑(copies p q r) * ((∑ t ∈ range Q, tWeight t / 3 * |spread p t| * |spread q t| * |spread r t|) * (2 * largest 2 * (factorMost * normU) ^ 2))) = S3 m fun p q r => (∑ t ∈ range Q, tWeight t / 3 * |spread p t| * |spread q t| * |spread r t|) * (2 * largest 2 * (factorMost * normU) ^ 2)
  refine le_trans ?_ (e3.trans ?_).le
  --> ⊢ … ≤ S3 m fun p q r => ↑(copies p q r) * ((∑ t ∈ range Q, tWeight t / 3 * |spread p t| * |spread q t| * |spread r t|) * (2 * largest 2 * (factorMost * normU) ^ 2))
  · rw [e1, ← e2]; simp only [S3, ← sum_sub_distrib, ← mul_sub]
    refine S3_abs fun p hp q hq' r hr => ?_
    --> p : ℕ;  hp : p < m;  q : ℕ;  hq' : q < m;  r : ℕ;  hr : r < m
    --> ⊢ |↑(copies p q r) * (wgt p q r * (Lin (v (tri (sNode r) (sNode q) (sNode p))) (tri (sNode r) (sNode q) (sNode p)) * Lin (w (tri (sNode r) (sNode q) (sNode p))) (tri (sNode r) (sNode q) (sNode p)) - Cut v p q r * Cut w p q r))| ≤ …
    have mul {x y X Y : ℝ} (a : |x| ≤ X) (b : |y| ≤ Y) : |x * y| ≤ X * Y := norm_mul_le_of_le (a₁ := x) (a₂ := y) a b
    refine mul (by simp) (mul ((abs_sum_le_sum_abs _ _).trans (sum_le_sum fun t ht => ?_)) ?_)
    --> t : ℕ;  ht : t ∈ range Q  ⊢ |tWeight t / 3 * spread p t * spread q t * spread r t| ≤ …
    · simp [abs_div, abs_of_nonneg (hq t (mem_range.1 ht)).2.1]
    --> ⊢ |… - Cut v p q r * Cut w p q r| ≤ 2 * largest 2 * (factorMost * normU) ^ 2
    obtain ⟨x1, -, x3⟩ := cv p hp q hq' r hr; obtain ⟨-, y2, y3⟩ := cw p hp q hq' r hr
    --> x1 : |atNodes (fun s => Lin (v s) s) p q r| ≤ factorMost * normU
    --> x3 : |atNodes (fun s => Lin (v s) s) p q r - Cut v p q r| ≤ largest 2 * (factorMost * normU)
    --> y2 : |Cut w p q r| ≤ factorMost * normU
    --> y3 : |atNodes (fun s => Lin (w s) s) p q r - Cut w p q r| ≤ largest 2 * (factorMost * normU)
    simp only [atNodes] at x1 x3 y3
    --> x1 : |Lin (v (tri (sNode r) (sNode q) (sNode p))) (tri (sNode r) (sNode q) (sNode p))| ≤ factorMost * normU
    --> x3 : |Lin (v (tri (sNode r) (sNode q) (sNode p))) (tri (sNode r) (sNode q) (sNode p)) - Cut v p q r| ≤ largest 2 * (factorMost * normU)
    --> y3 : |Lin (w (tri (sNode r) (sNode q) (sNode p))) (tri (sNode r) (sNode q) (sNode p)) - Cut w p q r| ≤ largest 2 * (factorMost * normU)
    obtain ⟨_, _⟩ := abs_le.1 (mul x1 y3); obtain ⟨_, _⟩ := abs_le.1 (mul x3 y2)
    --> left✝¹ : -(factorMost * normU * (largest 2 * (factorMost * normU))) ≤ Lin (v (tri (sNode r) (sNode q) (sNode p))) (tri (sNode r) (sNode q) (sNode p)) * (Lin (w (tri (sNode r) (sNode q) (sNode p))) (tri (sNode r) (sNode q) (sNode p)) - Cut w p q r)
    --> right✝¹ : Lin (v (tri (sNode r) (sNode q) (sNode p))) (tri (sNode r) (sNode q) (sNode p)) * (Lin (w (tri (sNode r) (sNode q) (sNode p))) (tri (sNode r) (sNode q) (sNode p)) - Cut w p q r) ≤ factorMost * normU * (largest 2 * (factorMost * normU))
    --> left✝ : -(largest 2 * (factorMost * normU) * (factorMost * normU)) ≤ (Lin (v (tri (sNode r) (sNode q) (sNode p))) (tri (sNode r) (sNode q) (sNode p)) - Cut v p q r) * Cut w p q r
    --> right✝ : (Lin (v (tri (sNode r) (sNode q) (sNode p))) (tri (sNode r) (sNode q) (sNode p)) - Cut v p q r) * Cut w p q r ≤ largest 2 * (factorMost * normU) * (factorMost * normU)
    exact abs_le.2 ⟨by linarith, by linarith⟩
  --> ⊢ (S3 m fun p q r => (∑ t ∈ range Q, tWeight t / 3 * |spread p t| * |spread q t| * |spread r t|) * (2 * largest 2 * (factorMost * normU) ^ 2)) = dropped
  · simp only [dropped, S3, pow_three, mul_sum, sum_mul, sum_comm (s := range Q) (t := range m)]
    --> ⊢ ∑ x ∈ range m, ∑ x_1 ∈ range m, ∑ x_2 ∈ range m, ∑ i ∈ range Q, tWeight i / 3 * |spread x i| * |spread x_1 i| * |spread x_2 i| * … = ∑ x ∈ range m, ∑ x_1 ∈ range m, ∑ x_2 ∈ range m, ∑ i ∈ range Q, 2 * largest 2 * (factorMost * normU) ^ 2 * (tWeight i / 3 * (|spread x_2 i| * (|spread x_1 i| * |spread x i|)))
    exact S3_congr fun _ _ _ => sum_congr rfl fun _ _ => by ring

theorem trial (R : RuleFacts) (h : SlabFacts) :
    Trial trialU (fun k => Lin (turn (fun x _ _ => 4 * x) k)) fun k => Lin (turn drift k) := by
  obtain ⟨-, -, -, -, -, -, -, hb, -⟩ := R.signs
  --> hb : ∀ i < n, 0 ≤ beta i
  have gs (w) : GS 0 (Lin w) (normOf w) := .sum n fun i hi => .sum n fun j hj => .sum n fun k hk =>
    (GS.atom _ (tri (beta i) (beta j) (beta k)) (by rintro (_ | _ | _) <;> simp [tri, *])).mono (fun _ => rfl)
      (by simp only [tri, heavy, mul_add, Real.exp_add, le_refl])
  refine ⟨le_rfl, by simpa only [normOf, mul_one] using! gs fun _ _ _ => 1, fun k _ => (gs _).mono (fun _ => rfl) (norm_turn _ _).le,
    fun k _ => (gs _).mono (fun _ => rfl) (norm_turn _ _).le, ?_, ?_⟩
  --> ⊢ Acts (fun x => trialU fun x_1 => sep x_1 x) fun x => ∑ k ∈ range pairs, ((Lin (turn (fun x x_1 x_2 => 4 * x) k) fun x_1 => sep x_1 x) + sep k x * Lin (turn drift k) fun x_1 => sep x_1 x)
  · refine Eq.subst (motive := Acts _) (funext fun x => ?_)
      (Acts.sum n fun i hi => .sum n fun j hj => .sum n fun k hk => acts_gau (coef i j k * 1) (hb i hi) (hb j hj) (hb k hk))
    --> x : Sp 4
    --> ⊢ (∑ i ∈ range n, ∑ i_1 ∈ range n, ∑ i_2 ∈ range n, coef i i_1 i_2 * 1 * (4 * (beta i + beta i_1 + beta i_2) + sep 0 x * drift (beta i) (beta i_1) (beta i_2) + sep 1 x * drift (beta i_1) (beta i) (beta i_2) + sep 2 x * drift (beta i_2) (beta i) (beta i_1)) * gau (tri (beta i) (beta i_1) (beta i_2)) fun x_1 => sep x_1 x) = …
    simp only [pairs, sum_range_succ, sum_range_zero, zero_add, Lin, S3, mul_sum, ← sum_add_distrib]
    exact S3_congr fun i j k => by simp only [turn, tri]; /-> i j k : ℕ  ⊢ (long) -/ ring
  --> ⊢ |(Cub fun s => trialU s * trialU s) - mean 0| ≤ ↑m * tol 6 ∧ |(Cub fun s => trialU s * resid trialU … (fun k => Lin (turn drift k)) s) - mean 1| ≤ ↑m * tol 5 ∧ |(Cub fun s => resid trialU (fun k => Lin (turn (fun x x_1 x_2 => 4 * x) k)) (fun k => Lin (turn drift k)) s * resid trialU (fun k => Lin (turn (fun x x_1 x_2 => 4 * x) k)) (fun k => Lin (turn drift k)) s) - mean 2| ≤ ↑m * tol 5
  have e : resid trialU (fun k => Lin (turn (fun x _ _ => 4 * x) k)) (fun k => Lin (turn drift k)) = trialR := by
    ext s
    --> s : ℕ → ℝ
    --> ⊢ resid trialU (fun k => Lin (turn (fun x x_1 x_2 => 4 * x) k)) (fun k => Lin (turn drift k)) s = trialR s
    simp only [resid, trialU, pairs, sum_range_succ, sum_range_zero, zero_add, Lin, S3, mul_sum, ← sum_add_distrib]
    exact S3_congr fun i j k => by simp only [turn, tri, multR]; ring
  --> e : (resid trialU (fun k => Lin (turn (fun x x_1 x_2 => 4 * x) k)) fun k => Lin (turn drift k)) = trialR
  obtain ⟨cu, cr⟩ := both_close R h
  --> cu : Close multU;  cr : Close multR
  obtain ⟨-, -, -, mono, d5, d6, h⟩ := h
  --> mono : ∀ q < m, ∀ r < q + 1, reach r ≤ reach q;  d5 : dropped ≤ ↑m * tol 5 / 2
  --> d6 : dropped ≤ ↑m * tol 6 / 2;  h : ∀ p < m, slab (m - 1 - p) ≤ 0
  have sl (p) (hp : p < m) := (slab_eq p fun q hq r hr => mono q (by omega) r (by omega)).symm.trans_le
    ((show m - 1 - (m - 1 - p) = p by omega) ▸ h (m - 1 - p) (by omega))
  --> sl : ∀ p < m, misfit p (layer (Cut multU) (Cut multU) p) (layer (Cut multU) (Cut multR) p) (layer (Cut multR) (Cut multR) p) ≤ 0
  simp only [misfit, max_le_iff, sub_nonpos] at sl
  --> sl : ∀ p < m, |layer (Cut multU) (Cut multU) p - stated 0 p| ≤ tol 6 / 2 ∧ |layer (Cut multU) (Cut multR) p - stated 1 p| ≤ tol 5 / 2 ∧ |layer (Cut multR) (Cut multR) p - stated 2 p| ≤ tol 5 / 2
  rw [e]
  --> ⊢ … ∧ |(Cub fun s => trialU s * trialR s) - mean 1| ≤ ↑m * tol 5 ∧ |(Cub fun s => trialR s * trialR s) - mean 2| ≤ ↑m * tol 5
  exact ⟨cub_close R cu cu bose.1 bose.1 d6 fun p hp => (sl p hp).1, cub_close R cu cr bose.1 bose.2 d5 fun p hp => (sl p hp).2.1,
    cub_close R cr cr bose.2 bose.2 d5 fun p hp => (sl p hp).2.2⟩

end Dip
end

/-! ## The claim -/
namespace Dip

lemma g_nonneg : 0 ≤ Numerics.g := by norm_num [Numerics.g]
lemma a2_pos : 0 < Numerics.a2 := by norm_num [Numerics.a2]

/-- With no repulsion, the base problem is the whole problem. -/
lemma free (p : ℕ) {g : ℝ} (hg : g = 0) (a2 : ℝ) {E : ℝ} (hE : 0 < E) : GBound (pot p g a2) 0 ∧ ¬GBound (pot p g a2) E :=
  ⟨fun f _ => Ex_nonneg fun x => by simp [hg, pot, rep, grad2]; /-> ⊢ 0 ≤ ∑ i, pd i f x ^ 2 -/ positivity,
    fun h => hE.not_ge (by simpa [hg, En, grad2, pd_const, pot, rep, Ex_const] using h _ (.const 1))⟩

lemma claim_iff (E : ℝ) : Claim E ↔ EnergyAtLeast molecules (fun _ => 1) (trap molecules strength Numerics.a2) E := by
  rw [show Numerics.a2 = thickness ^ 2 by norm_num [Numerics.a2, thickness]]; /-> ⊢ Claim E ↔ EnergyAtLeast molecules (fun x => 1) (trap molecules strength (thickness ^ 2)) E -/ rfl

lemma claim_of {E B : ℝ} (h : EnergyAtLeast molecules (fun _ => 1) (trap molecules strength Numerics.a2) E) (l : B ≤ E) : Claim B :=
  fun ψ a b => (mul_le_mul_of_nonneg_right l (MeasureTheory.integral_nonneg fun _ => sq_nonneg _)).trans ((claim_iff E).2 h ψ a b)

lemma not_claim_of {E : ℝ} (h : ¬EnergyAtLeast molecules (fun _ => 1) (trap molecules strength Numerics.a2) E) : ¬Claim E :=
  mt (claim_iff E).1 h

end Dip

theorem main : Facts → Claim (6.2559846616119912576075210933160811249920824490203364380804968049831555887483675935956941817045994258417727468641628372705097120730024704104653) ∧ ¬Claim (6.2559846616119912576075210933160811249920824490203364380804968049831555887483675935956941817045994258417727468641628372705097120730024704110088) := by
  rintro ⟨base, r1, r2, r3, r4, r5, r6, slabs, final, -⟩
  --> r3 : ∀ t < Numerics.Q, ∀ l < Numerics.nodes 0, |Numerics.transformed l t - Real.exp (-(Numerics.tNode t / Numerics.node 0 l)) / Numerics.node 0 l| ≤ Numerics.tol 0 * Numerics.growth 0 l
  --> r4 : ∀ j < Numerics.nodes 1, ∀ l < Numerics.nodes 0, |∑ t ∈ Finset.range Numerics.Q, Numerics.decayT j t * Numerics.transformed l t - Numerics.node 1 j / (Numerics.node 1 j + Numerics.node 0 l)| ≤ Numerics.tol 1 * Numerics.growth 1 j * Numerics.growth 0 l
  --> r5 : ∀ l < Numerics.nodes 2, |(∑ t ∈ Finset.range Numerics.Q, Numerics.tWeight t * Real.exp (-(Numerics.tNode t / Numerics.node 2 l))) / Numerics.node 2 l - 1| ≤ Numerics.tol 2 * Numerics.growth 2 l
  --> r6 : ∀ l < Numerics.nodes 3, |Numerics.fit 0 (Numerics.node 3 l) - 1 / √(Numerics.node 3 l) ^ 3| ≤ Numerics.tol 3 * Numerics.growth 3 l ∧ |(Numerics.fit 1 (Numerics.node 3 l) - (Numerics.node 3 l - Numerics.a2) * Real.exp (-(1 / 200 * Numerics.node 3 l))) / (Numerics.node 3 l + 100)| ≤ Numerics.tol 4 * Numerics.growth 3 l
  have R : Dip.RuleFacts := ⟨r1, r2, r3, r4, r5, r6⟩
  obtain ⟨lo, up⟩ := (Dip.trial R slabs).bounds Dip.g_nonneg Dip.a2_pos rfl base R final
  --> lo : Dip.GBound (Dip.pot Numerics.pairs Numerics.g Numerics.a2) Numerics.lower
  --> up : ¬Dip.GBound (Dip.pot Numerics.pairs Numerics.g Numerics.a2) Numerics.upper
  have e : Numerics.g = strength * molecules / 3 := by norm_num [Numerics.g, strength, molecules]
  have e' : Numerics.g = strength := by norm_num [Numerics.g, strength]
  exact ⟨Dip.claim_of (Dip.lower_many (by decide) Dip.a2_pos (e ▸ lo)) (by norm_num [Numerics.lower, molecules]),
    Dip.not_claim_of (Dip.upper_three Dip.a2_pos (e' ▸ up) (by norm_num [Numerics.upper]))⟩
```
